# Electron affinity of BeLiNH₂: bounds proved in Lean

## Problem

I want rigorous lower and upper bounds on the electron affinity of the molecule BeLiNH₂ (SMILES [Li][NH][BeH]), in hartree. That is the ground-state energy with 16 electrons minus that with 17, at the same positions of the nuclei. The Hamiltonian is the nonrelativistic Coulomb one, with fixed point nuclei, and each energy includes their repulsion. The Lean file below gives their positions in bohr. Each energy is the infimum over states of every spin, whether or not all the electrons are bound.

## Result

The exact value is between 0 and 2.34280001.

## The claim in Lean 4

```lean
import Mathlib

open MeasureTheory

abbrev Space := EuclideanSpace ℝ (Fin 3)

/-- `N` quantum particles: their masses, their potential energy, and a condition on their wave function. -/
structure Particles (N : ℕ) where
  mass : Fin N → ℝ
  potential : (Fin N → Space) → ℝ
  Allowed : ((Fin N → Space) → ℝ) → Prop

def Particles.IsState {N : ℕ} (S : Particles N) (ψ : (Fin N → Space) → ℝ) : Prop :=
  ContDiff ℝ (⊤ : ℕ∞) ψ ∧ HasCompactSupport ψ ∧ S.Allowed ψ ∧ ∫ x, ψ x ^ 2 = 1

noncomputable def kinetic {N : ℕ} (mass : Fin N → ℝ) (ψ : (Fin N → Space) → ℝ)
    (x : Fin N → Space) : ℝ :=
  ∑ i, ∑ k, fderiv ℝ ψ x (Pi.single i (EuclideanSpace.single k 1)) ^ 2 / (2 * mass i)

noncomputable def Particles.energy {N : ℕ} (S : Particles N) (ψ : (Fin N → Space) → ℝ) : ℝ :=
  ∫ x, (kinetic S.mass ψ x + S.potential x * ψ x ^ 2)

noncomputable def Particles.groundEnergy {N : ℕ} (S : Particles N) : ℝ :=
  sInf (S.energy '' {ψ | S.IsState ψ})

/-- The Pauli principle for electrons, of which the first `up` have spin up and the rest spin down. -/
def Pauli {N : ℕ} (up : ℕ) (ψ : (Fin N → Space) → ℝ) : Prop :=
  ∀ i j : Fin N, i ≠ j → (i.val < up ↔ j.val < up) → ∀ x, ψ (x ∘ Equiv.swap i j) = -ψ x

/-- The Coulomb energy of electrons at `x`, among nuclei given as (charge, position). -/
noncomputable def coulomb {N : ℕ} (nuclei : List (ℝ × Space)) (x : Fin N → Space) : ℝ :=
  ∑ i, ((∑ j ∈ Finset.Iio i, 1 / ‖x i - x j‖) - (nuclei.map fun n => n.1 / ‖x i - n.2‖).sum)

/-- The Coulomb repulsion of the nuclei, with each pair counted once. -/
noncomputable def nuclearRepulsion : List (ℝ × Space) → ℝ
  | [] => 0
  | n :: rest => (rest.map fun m => n.1 * m.1 / ‖n.2 - m.2‖).sum + nuclearRepulsion rest

/-- `N` electrons, `up` of them with spin up, among fixed nuclei. -/
noncomputable def molecule (N up : ℕ) (nuclei : List (ℝ × Space)) : Particles N where
  mass _ := 1
  potential x := coulomb nuclei x + nuclearRepulsion nuclei
  Allowed := Pauli up

/-- The same particles, with a further condition on their wave function. -/
def Particles.restrict {N : ℕ} (S : Particles N) (P : ((Fin N → Space) → ℝ) → Prop) : Particles N :=
  { S with Allowed := fun ψ => S.Allowed ψ ∧ P ψ }

/-- The same particles, with `V` added to their potential energy. -/
def Particles.perturb {N : ℕ} (S : Particles N) (V : (Fin N → Space) → ℝ) : Particles N :=
  { S with potential := fun x => S.potential x + V x }

/-- The energy levels, by the min-max principle. They are counted from 0, with multiplicity. -/
noncomputable def Particles.level {N : ℕ} (S : Particles N) (k : ℕ) : ℝ :=
  sInf {E | ∃ ψ : Fin (k + 1) → (Fin N → Space) → ℝ, ∀ c : Fin (k + 1) → ℝ, ∑ a, c a ^ 2 = 1 →
    S.IsState (∑ a, c a • ψ a) ∧ S.energy (∑ a, c a • ψ a) ≤ E}

noncomputable def mean {N : ℕ} (f ψ : (Fin N → Space) → ℝ) : ℝ :=
  ∫ x, f x * ψ x ^ 2

/-- The value of `A` in the ground state, or its least value if there are several: the lower limit of
`A ψ` as the energy of `ψ` tends to the lowest. -/
noncomputable def Particles.groundValue {N : ℕ} (S : Particles N) (A : ((Fin N → Space) → ℝ) → ℝ) : ℝ :=
  sSup {a | ∃ ε > 0, ∀ ψ, S.IsState ψ → S.energy ψ ≤ S.groundEnergy + ε → a ≤ A ψ}

noncomputable def nuclei : List (ℝ × Space) :=
  [(3, !₂[3.078, 1.452, 0]), (7, !₂[0.45, -0.647, 0]), (4, !₂[-2.193, 0.302, 0]),
   (1, !₂[0.812, -2.544, 0]), (1, !₂[-4.422, 1.505, 0])]

noncomputable def quantity : ℝ :=
  (molecule 16 8 nuclei).groundEnergy
    - (molecule 17 9 nuclei).groundEnergy

def Claim (bound : ℝ) : Prop :=
  bound ≤ quantity
```

## Numerical facts

These assertions were checked in ball arithmetic. The proof assumes them, as the proposition `Facts` about exact real numbers, with their definitions in the namespace `Numerics`. A body of `...` stands for an array in the certificate.

```python
bits = 128
def sz(i:Nat)->Nat: ...
def pc(i:Nat)->Real: ...
def sc(i:Nat)->Real: ...
def sy(i:Nat,k:Nat)->Real: ...
def lo(c:Nat,k:Nat)->Real: ...
def hh(c:Nat)->Real: ...
def ep(c:Nat)->Real: ...
def lam(c:Nat)->Real: ...
def ch(t:Nat)->Nat: ...
def chi(t:Nat)->Nat: ...
def ne(k:Nat)->Nat: ...
def ed(k:Nat,t:Nat)->Nat: ...
def cnt(k:Nat,e:Nat)->Nat: ...
def mem(k:Nat,t:Nat,e:Nat)->Nat: ...
def vv(s:Nat,k:Nat,c:Nat)->Real: ...
def rk(i:Nat)->Nat: ...
def sn(i:Nat)->Nat: ...
def off(s:Nat)->Nat: ...
def wd(s:Nat)->Nat: ...
def rj(r:Nat)->Nat: ...
def rs(r:Nat)->Nat: ...
def loff(i:Nat)->Nat: ...
def ls(i:Nat)->Nat: ...
def poff(i:Nat)->Nat: ...
def pw(i:Nat)->Nat: ...
NC = sz(0)
NI = sz(1)
NY = sz(2)
NS = sz(3)
NQ = sz(4)
NG = sz(5)
mu = pc(5)
II = 2.3428
# The kernel polynomial and the point sources.
def pp(q:Real)->Real:
    return pc(0)+q*(pc(1)+q*(pc(2)+q*q*q*(pc(3)+pc(4)*q)))
def dp(q:Real)->Real:
    return pc(1)+q*(2*pc(2)+q*q*q*(5*pc(3)+6*pc(4)*q))
assert 0<NG and all(0<=pc(i) for i in range(5)) and all(pp(1-(i/NG)**2)*((real(i)+1)/NG)<=1 for i in range(NG)) and all(0<=sc(i) for i in range(NQ))
def ff(x:Real,y:Real,z:Real)->Real:
    return sqrt(x*x+y*y+z*z+0.0064)
@table(NQ)
def sf(i:Nat)->Real:
    return ff(sy(i,0),sy(i,1),sy(i,2))
def sg(b:Nat)->Real:
    return -1 if b==0 else 1
def n2(x:Real,y:Real,z:Real)->Real:
    return x*x+y*y+z*z
def UU(x:Real,y:Real,z:Real)->Real:
    return sum(sc(i)*pp(1-n2(x-sy(i,0),y-sy(i,1),z-sg(b)*sy(i,2))/(ff(x,y,z)+sf(i))**2) for i in range(NQ) for b in range(2))
def nZ(a:Nat)->Real:
    return 3.0 if a==0 else 7.0 if a==1 else 4.0 if a==2 else 1.0
def nX(a:Nat)->Real:
    return 2.628 if a==0 else 0.0 if a==1 else -2.643 if a==2 else 0.362 if a==3 else -4.872
def nY(a:Nat)->Real:
    return 2.099 if a==0 else 0.0 if a==1 else 0.949 if a==2 else -1.897 if a==3 else 2.152
def cv(s:Real,r:Real)->Real:
    return -(1/s+r*r/(s*s*(s-r))) if 1.1*r<s else -100000
def cg(s:Real,r:Real)->Real:
    return 1/s**3 if 1.1*r<s else 0
def nd(a:Nat,x:Real,y:Real,z:Real)->Real:
    return sqrt(n2(x-nX(a),y-nY(a),z))
def co(f:Real,u:Real)->Real:
    return u-(1/f)/4+0.0064*(1/f)**3/2
def wv(f:Real,u:Real,g:Real,r:Real)->Real:
    w=1/f
    b=r/(f*(f-r))
    return w*u-w**2/8+0.0064*w**4/8-b*(g*r)-b**2/8+min(co(f,u)*(-(r*r/(2*f**3))),co(f,u)*(r*r/(f*f*(f-r))))
def qe(S:Real,t:Real,g:Real,r:Real)->Real:
    return (r/(S-r))**2*(4*g/S+(1-t))
def fin(v:Real,a:Real,b:Real,c:Real,h:Real,L:Real,l:Real)->Real:
    tau=L+v-(abs(a)+abs(b)+abs(c))*h/2
    return min(1000,v-((v-l)**2+n2(a,b,c)*h**2/12)/tau) if 0<tau else -100000000000
# Affine minorant of the potential on a subcell, then its contribution to the diagonal.
def sub(x:Real,y:Real,z:Real,h:Real,L:Real,l:Real)->Real:
    r=0.8661*h
    f=ff(x,y,z)
    @table(NQ,2)
    def t(i:Nat,b:Nat)->Real:
        return n2(x-sy(i,0),y-sy(i,1),z-sg(b)*sy(i,2))/(f+sf(i))**2
    @table(NQ,2)
    def m(i:Nat,b:Nat)->Real:
        return t(i,b)*(f+sf(i))/f-1
    @table(NQ,2)
    def d(i:Nat,b:Nat)->Real:
        return dp(1-t(i,b))
    @table(NQ,2)
    def e(i:Nat,b:Nat)->Real:
        return sc(i)*d(i,b)*2/(f+sf(i))**2
    u=sum(sc(i)*(pp(1-t(i,b))-d(i,b)*qe(f+sf(i),t(i,b),sqrt(n2(m(i,b)*x+sy(i,0),m(i,b)*y+sy(i,1),m(i,b)*z+sg(b)*sy(i,2))),r)) for i in range(NQ) for b in range(2))
    gx=sum(e(i,b)*(m(i,b)*x+sy(i,0)) for i in range(NQ) for b in range(2))
    gy=sum(e(i,b)*(m(i,b)*y+sy(i,1)) for i in range(NQ) for b in range(2))
    gz=sum(e(i,b)*(m(i,b)*z+sg(b)*sy(i,2)) for i in range(NQ) for b in range(2))
    k=co(f,u-mu)/f**3
    v=II+wv(f,u-mu,sqrt(n2(gx,gy,gz)),r)+sum(nZ(a)*cv(nd(a,x,y,z),r) for a in range(5))
    ax=gx/f-k*x+sum(nZ(a)*(cg(nd(a,x,y,z),r)*(x-nX(a))) for a in range(5))
    ay=gy/f-k*y+sum(nZ(a)*(cg(nd(a,x,y,z),r)*(y-nY(a))) for a in range(5))
    az=gz/f-k*z+sum(nZ(a)*(cg(nd(a,x,y,z),r)*z) for a in range(5))
    return fin(v,ax,ay,az,h,L,l) if r<f else -100000000000
# The octree: leaves, then inner nodes, the root last.
assert all(0<hh(c) for c in range(NC+NI)) and NC+NI==NI*8+1 and all(ch(t)<NI*8 and chi(ch(t))==t for t in range(NI*8)) and all(hh(ch(n*8+t))==hh(NC+n)/2 and all(lo(ch(n*8+t),k)==lo(NC+n,k)+real(t//2**k%2)*(hh(NC+n)/2) for k in range(3)) for n in range(NI) for t in range(8)) and hh(NI*8)==128 and lo(NI*8,0)==-64 and lo(NI*8,1)==-64 and lo(NI*8,2)==0
def pl(k:Nat,t:Nat)->Real:
    return lo(t//2,k)+real(t%2)*hh(t//2)
def bb(t:Nat)->Real:
    return sg(t%2)*hh(t//2)**2
def rr(c:Nat)->Real:
    return hh(c)**3/(2*0.49984*(1-ep(c)))
@table(3,sz(6))
def RR(k:Nat,e:Nat)->Real:
    return sum(rr(mem(k,t,e)//2) for t in range(cnt(k,e)))
@table(2,3,sz(6))
def kk(s:Nat,k:Nat,e:Nat)->Real:
    return 1/RR(k,e) if cnt(k,e)==2 or cnt(k,e)==5 or (cnt(k,e)==1 and s==0 and k==2 and pl(k,mem(k,0,e))==0) else 0
assert all(ed(k,t)<ne(k) and sum(1 if mem(k,a,ed(k,t))==t else 0 for a in range(cnt(k,ed(k,t))))==1 for k in range(3) for t in range(NC*2)) and all(mem(k,a,e)<NC*2 and ed(k,mem(k,a,e))==e for k in range(3) for e in range(ne(k)) for a in range(cnt(k,e)))
def fit(k:Nat,a:Nat,b:Nat,n:Nat,i:Nat,j:Nat)->Nat:
    return 1 if sg(b%2)==-sg(a%2) and pl(k,b)==pl(k,a) and hh(b//2)==hh(a//2)/n and lo(b//2,(k+1)%3)==lo(a//2,(k+1)%3)+i*(hh(a//2)/n) and lo(b//2,(k+2)%3)==lo(a//2,(k+2)%3)+j*(hh(a//2)/n) else 0
assert all((cnt(k,e)!=2 or fit(k,mem(k,0,e),mem(k,1,e),1,0,0)==1) and (cnt(k,e)!=5 or all(fit(k,mem(k,0,e),mem(k,t+1,e),2,t%2,t//2)==1 for t in range(4))) for k in range(3) for e in range(ne(k)))
@table(NC)
def dd(c:Nat)->Real:
    return sum(sub(lo(c,0)+i*(hh(c)/3)+hh(c)/3/2,lo(c,1)+j*(hh(c)/3)+hh(c)/3/2,lo(c,2)+k*(hh(c)/3)+hh(c)/3/2,hh(c)/3,0.49984*ep(c)*(3.14/hh(c))**2,lam(c)) for i in range(3) for j in range(3) for k in range(3))/27
assert mu<=30 and all(0<=ep(c) and ep(c)<1 and -100000000<dd(c) for c in range(NC))
# The mean of ff on a cell is at most fm.
@table(NC)
def fm(c:Nat)->Real:
    return sqrt(n2(lo(c,0)+hh(c)/2,lo(c,1)+hh(c)/2,lo(c,2)+hh(c)/2)+hh(c)**2/4+0.0064)
assert 0<=show(17*mu-sum(sc(i)*UU(sy(i,0),sy(i,1),sg(b)*sy(i,2)) for i in range(NQ) for b in range(2))/2-17*pp(1)/2-2*sum(vv(s,k,c)**2*(hh(c)**3*fm(c)) for s in range(2) for k in range(NY) for c in range(NC)))
def AA(s:Nat,i:Nat,j:Nat)->Real:
    return (((hh(i)**3*dd(i) if i==j else 0)+sum(kk(s,k,ed(k,i*2+a))*bb(i*2+a)*bb(j*2+b) if ed(k,i*2+a)==ed(k,j*2+b) else 0 for k in range(3) for a in range(2) for b in range(2))) if j<NC else vv(s,j-NC,i)*hh(i)**3) if i<NC else (vv(s,i-NC,j)*hh(j)**3 if j<NC else -1 if i==j else 0)
# A sparse signed Cholesky factor. The proof uses only its residual.
def bs(n:Nat,a:Nat,b:Nat,j:Nat)->Nat:
    return a if n==0 else a if b<=a+1 else bs(n-1,(a+b)//2,b,j) if rk(rj((a+b)//2))<=j else bs(n-1,a,(a+b)//2,j)
def pos(s:Nat,j:Nat)->Nat:
    return bs(30,off(s),off(s+1),rk(j))-off(s)
def ln(s:Nat)->Nat:
    return off(s+1)-off(s)
def sig(s:Nat)->Real:
    return -1 if s==sz(7) else 1
def rnd(n:Nat,x:Real,a:Real,h:Real)->Real:
    return a if n==0 else rnd(n-1,x,a+h if a<x else a-h,h/2)
def E0(s:Nat,n:Nat,i:Nat,j:Nat)->Real:
    r=off(n)+pos(n,i)
    q=off(n)+pos(n,j)
    return 0
@table(poff(1)-poff(0),2,pw(0))
def P0(r:Nat,s:Nat,m:Nat)->Real:
    n=rs(poff(0)+r)
    i=rj(off(n)+m) if m<wd(n) else 0
    j=rj(poff(0)+r)
    return AA(s,i,j)-(0.000000000001 if i==j else 0)-sum(E0(s,ls(loff(i)+b),i,j) for b in range(loff(i+1)-loff(i))) if m<wd(n) and off(n)+m<=poff(0)+r else 0
@table(poff(1)-poff(0),2,pw(0))
def T0(r:Nat,s:Nat,m:Nat)->Real:
    n=rs(poff(0)+r)
    q=off(n)+m-poff(0)
    return ((sig(n)*P0(r,s,m)-sum(T0(q,s,l)*T0(r,s,l) for l in range(m)))/T0(q,s,m) if q<r else sqrt(sig(n)*P0(r,s,m)-sum(T0(r,s,l)**2 for l in range(m))) if q==r else 0) if m<wd(n) else 0
def D0(s:Nat,r:Nat,q:Nat,w:Nat)->Real:
    a=r-poff(0)
    b=q-poff(0)
    return sum(T0(a,s,m)*T0(b,s,m) for m in range(w))
def V0(s:Nat,r:Nat,m:Nat)->Real:
    return T0(r-poff(0),s,m)
def E1(s:Nat,n:Nat,i:Nat,j:Nat)->Real:
    r=off(n)+pos(n,i)
    q=off(n)+pos(n,j)
    return sig(n)*D0(s,r,q,wd(n)) if r<poff(1) and rj(q)==j else 0
# Left out here: 399 repetitive lines, which define P1, T1, D1, V1, E2, P2, T2, D2, V2, E3, P3, T3 and more.

@table(poff(21)-poff(20),2,pw(20))
def P20(r:Nat,s:Nat,m:Nat)->Real:
    n=rs(poff(20)+r)
    i=rj(off(n)+m) if m<wd(n) else 0
    j=rj(poff(20)+r)
    return rnd(76,0.000000000000000000001+AA(s,i,j)-(0.000000000001 if i==j else 0)-sum(E20(s,ls(loff(i)+b),i,j) for b in range(loff(i+1)-loff(i))),0,1024) if m<wd(n) and off(n)+m<=poff(20)+r else 0
# Left out here: 956 repetitive lines, which define T20, D20, V20, E21, P21, T21, D21, V21, E22, P22, T22, D22 and more.

def TT(s:Nat,r:Nat,m:Nat)->Real:
    return ((((((V0(s,r,m) if r<poff(1) else V1(s,r,m)) if r<poff(2) else (V2(s,r,m) if r<poff(3) else V3(s,r,m))) if r<poff(4) else ((V4(s,r,m) if r<poff(5) else V5(s,r,m)) if r<poff(6) else (V6(s,r,m) if r<poff(7) else V7(s,r,m)))) if r<poff(8) else (((V8(s,r,m) if r<poff(9) else V9(s,r,m)) if r<poff(10) else (V10(s,r,m) if r<poff(11) else V11(s,r,m))) if r<poff(12) else ((V12(s,r,m) if r<poff(13) else V13(s,r,m)) if r<poff(14) else (V14(s,r,m) if r<poff(15) else V15(s,r,m))))) if r<poff(16) else ((((V16(s,r,m) if r<poff(17) else V17(s,r,m)) if r<poff(18) else (V18(s,r,m) if r<poff(19) else V19(s,r,m))) if r<poff(20) else ((V20(s,r,m) if r<poff(21) else V21(s,r,m)) if r<poff(22) else (V22(s,r,m) if r<poff(23) else V23(s,r,m)))) if r<poff(24) else (((V24(s,r,m) if r<poff(25) else V25(s,r,m)) if r<poff(26) else (V26(s,r,m) if r<poff(27) else V27(s,r,m))) if r<poff(28) else ((V28(s,r,m) if r<poff(29) else V29(s,r,m)) if r<poff(30) else (V30(s,r,m) if r<poff(31) else (V31(s,r,m) if r<poff(32) else V32(s,r,m))))))) if r<poff(33) else (((((V33(s,r,m) if r<poff(34) else V34(s,r,m)) if r<poff(35) else (V35(s,r,m) if r<poff(36) else V36(s,r,m))) if r<poff(37) else ((V37(s,r,m) if r<poff(38) else V38(s,r,m)) if r<poff(39) else (V39(s,r,m) if r<poff(40) else V40(s,r,m)))) if r<poff(41) else (((V41(s,r,m) if r<poff(42) else V42(s,r,m)) if r<poff(43) else (V43(s,r,m) if r<poff(44) else V44(s,r,m))) if r<poff(45) else ((V45(s,r,m) if r<poff(46) else V46(s,r,m)) if r<poff(47) else (V47(s,r,m) if r<poff(48) else V48(s,r,m))))) if r<poff(49) else ((((V49(s,r,m) if r<poff(50) else V50(s,r,m)) if r<poff(51) else (V51(s,r,m) if r<poff(52) else V52(s,r,m))) if r<poff(53) else ((V53(s,r,m) if r<poff(54) else V54(s,r,m)) if r<poff(55) else (V55(s,r,m) if r<poff(56) else V56(s,r,m)))) if r<poff(57) else (((V57(s,r,m) if r<poff(58) else V58(s,r,m)) if r<poff(59) else (V59(s,r,m) if r<poff(60) else V60(s,r,m))) if r<poff(61) else ((V61(s,r,m) if r<poff(62) else V62(s,r,m)) if r<poff(63) else (V63(s,r,m) if r<poff(64) else (V64(s,r,m) if r<poff(65) else V65(s,r,m))))))))
def term(s:Nat,n:Nat,i:Nat,j:Nat)->Real:
    a=pos(n,i)
    b=pos(n,j)
    return sig(n)*sum(TT(s,off(n)+a,m)*TT(s,off(n)+b,m) for m in range(wd(n))) if (a<ln(n) and rj(off(n)+a)==i) and (b<ln(n) and rj(off(n)+b)==j) else 0
def res(s:Nat,i:Nat,j:Nat)->Real:
    return AA(s,i,j)-(0.000000000001 if i==j else 0)-sum(term(s,ls(loff(i)+b),i,j) for b in range(loff(i+1)-loff(i)))
def pat(i:Nat,j:Nat)->Nat:
    return 1 if rk(j)<rk(i) or (pos(sn(i),j)<ln(sn(i)) and rj(off(sn(i))+pos(sn(i),j))==j) else 0
assert NC+NY<=1000000 and sz(7)<NS and wd(sz(7))==NY and all(ls(loff(i)+b)<NS for i in range(NC+NY) for b in range(loff(i+1)-loff(i))) and all(sum(1 if ls(loff(rj(off(n)+a))+b)==n else 0 for b in range(loff(rj(off(n)+a)+1)-loff(rj(off(n)+a))))==1 and all(pat(rj(off(n)+a),rj(off(n)+b))==1 for b in range(ln(n))) for n in range(NS) for a in range(ln(n)))
assert all(pat(i,i)==1 and all(pat(i,NC+k)==1 and pat(NC+k,i)==1 for k in range(NY)) for i in range(NC+NY)) and all(pat(mem(k,a,e)//2,mem(k,b,e)//2)==1 for k in range(3) for e in range(ne(k)) for a in range(cnt(k,e)) for b in range(cnt(k,e)))
assert all(rk(rj(off(sn(i))+a))<rk(i) or abs(res(s,i,rj(off(sn(i))+a)))<=0.000000000000000001 for i in range(NC+NY) for s in range(2) for a in range(ln(sn(i))))
```

The certificate's arrays, by value or by size: sz = [80004, 11429, 8, 5461, 34, 400000, 80020, 5417]; pc = [0.99999, 0.47355916935205955, 0.5719062186936347, 0.1687714728524995, 1.5766064273976437, 18.16602047664456]; sc: 34; sy: 34 × 3; lo: 91433 × 3; hh: 91433; ep: 80004; lam: 80004; ch: 91432; chi: 91432; ne = [76072, 75919, 80020]; ed: 3 × 160008; cnt: 3 × 80020; mem: 3 × 5 × 80020; vv: 2 × 8 × 80004; rk: 80012; sn: 80012; off: 5462; wd: 5461; rj: 551495; rs: 551495; loff: 80013; ls: 551495; poff: 67; pw: 66.

The calls to `show` printed:

```text
[0.001826903803806303924499113 +/- 1.31e-28]
```

## Proof

Comments that start with `-->` or `/->` are Lean's own output: what is new in the first goal and its hypotheses before the next tactic, apart from very long entries. In them, … is a subterm that hasn't changed since that goal or hypothesis was last shown.

```lean
noncomputable section
open MeasureTheory Finset
namespace Z
section
variable {E : Type} [NormedAddCommGroup E] [NormedSpace ℝ E] {u v : E → ℝ}
structure Tf (u : E → ℝ) : Prop where
  s : ContDiff ℝ (⊤:ℕ∞) u
  k : HasCompactSupport u
lemma Tf.c (h : Tf u) : Continuous u := h.s.continuous
lemma Tf.d (h : Tf u) : Differentiable ℝ u := h.s.differentiable (by simp)
lemma Tf.D (h : Tf u) (e : E) : Tf (fun x => fderiv ℝ u x e) :=
  ⟨(h.s.fderiv_right (by simp)).clm_apply contDiff_const, h.k.fderiv_apply ℝ e⟩
lemma Tf.ml (h : Tf u) (g : ContDiff ℝ (⊤:ℕ∞) v) : Tf (fun x => v x*u x) := ⟨g.mul h.s,h.k.mul_left⟩
lemma Tf.cm (h : Tf u) (c : ℝ) : Tf (fun x => c*u x) := h.ml contDiff_const
lemma Tf.sq (h : Tf u) : Tf (fun x => u x^2) := by simpa [pow_two] using h.ml h.s
lemma Tf.add (h : Tf u) (g : Tf v) : Tf (fun x => u x+v x) := ⟨h.s.add g.s,h.k.add g.k⟩
lemma Tf.sub (h : Tf u) (g : Tf v) : Tf (fun x => u x-v x) := ⟨h.s.sub g.s,h.k.sub g.k⟩
lemma Tf.sum {ι : Type} (s : Finset ι) {u : ι → E → ℝ} (h : ∀ i, Tf (u i)) : Tf (fun x => ∑ i ∈ s, u i x) := by
  classical
  induction s using Finset.induction with
  --> ⊢ Tf fun x => ∑ i ∈ ∅, u i x
  | empty => exact ⟨by simpa using contDiff_const, HasCompactSupport.zero⟩
  --> a : ι;  ha : a ∉ s;  ih : Tf fun x => ∑ i ∈ s, u i x  ⊢ Tf fun x => ∑ i ∈ insert a s, u i x
  | insert a s ha ih => simpa [ha] using (h a).add ih
lemma Tf.i [MeasureSpace E] [BorelSpace E] [IsFiniteMeasureOnCompacts (volume : Measure E)] (h : Tf u) : Integrable u := h.c.integrable_of_hasCompactSupport h.k
lemma Tf.im [MeasureSpace E] [BorelSpace E] [IsFiniteMeasureOnCompacts (volume : Measure E)] (h : Tf u) (g : Continuous v) : Integrable (fun x => v x*u x) := (g.mul h.c).integrable_of_hasCompactSupport h.k.mul_left
lemma line (h : Differentiable ℝ u) (x e : E) : HasDerivAt (fun t : ℝ => u (x+t•e)) (fderiv ℝ u x e) 0 := (h x).hasFDerivAt.hasLineDerivAt e
lemma Dcongr {F : Type} [NormedAddCommGroup F] [NormedSpace ℝ F] {w : F → ℝ} (h : Differentiable ℝ u) (g : Differentiable ℝ w) {x e y d} (H : ∀ t : ℝ, u (x+t•e)=w (y+t•d)) : fderiv ℝ u x e=fderiv ℝ w y d :=
  (line h x e).unique (by simpa only [H] using line g y d)
lemma Dmul (h : Differentiable ℝ u) (g : Differentiable ℝ v) (x e : E) : fderiv ℝ (fun x => u x*v x) x e=u x*fderiv ℝ v x e+v x*fderiv ℝ u x e := by
  simp [fderiv_fun_mul (h x) (g x)]
lemma Dcm (h : Tf u) (c : ℝ) (x e : E) : fderiv ℝ (fun x => c*u x) x e=c*fderiv ℝ u x e := by
  simp [Dmul (differentiable_const c) h.d]
lemma Tf.bd (h : Tf u) : ∃ R, ∀ x, R<‖x‖ → u x=0 := by
  obtain ⟨R,_,H⟩ := h.k.exists_pos_le_norm
  --> R : ℝ;  left✝ : 0 < R;  H : ∀ (x : E), R ≤ ‖x‖ → u x = 0
  exact ⟨R,fun x h => H x h.le⟩
lemma cpt [ProperSpace E] (R : ℝ) (h : ∀ x, R<‖x‖ → u x=0) : HasCompactSupport u :=
  .intro (isCompact_closedBall 0 R) (by simpa using h)
end
abbrev Cf (n : ℕ) := Fin n → Space
abbrev ek (k : Fin 3) : Space := EuclideanSpace.single k 1
def Gr (u : Space → ℝ) (x : Space) := ∑ k, fderiv ℝ u x (ek k)^2
lemma Tf.gr {u} (h : Tf u) : Tf (Gr u) := Tf.sum _ fun _ => (h.D _).sq
lemma intD {u : Space → ℝ} (h : Tf u) (e) : ∫ x, fderiv ℝ u x e=0 := by
  have := integral_mul_fderiv_eq_neg_fderiv_mul_of_integrable (μ:=volume) (f:=fun _ => (1:ℝ)) (g:=u) (v:=e) (by simp) (by simpa using (h.D e).i) (by simpa using h.i) (by simp) (fun x _ => h.d x)
  --> this : ∫ (x : Space), 1 * (fderiv ℝ u x) e = -∫ (x : Space), (fderiv ℝ (fun x => 1) x) e * u x
  simpa using this
lemma hardy {u : Space → ℝ} (h : Tf u) (R : Space) {d : ℝ} (hd : 0<d) : ∫ x, (4*(‖x-R‖^2+d))⁻¹*u x^2 ≤ ∫ x, Gr u x := by
  let w (k : Fin 3) (x : Space) := (x k-R k)/(2*(‖x-R‖^2+d))*u x^2
  have hw k : Tf (w k) := h.sq.ml (ContDiff.div (by fun_prop) (contDiff_const.mul (((contDiff_id.sub contDiff_const).norm_sq ℝ).add contDiff_const)) (fun x => by positivity))
  have T := Tf.sum univ fun k => (hw k).D (ek k)
  --> T : Tf fun x => ∑ i, (fderiv ℝ (w i) x) (ek i)
  have : ∫ x, (Gr u x+∑ k, fderiv ℝ (w k) x (ek k))=∫ x, Gr u x := by
    rw [integral_add h.gr.i T.i,integral_finset_sum _ fun k _ => ((hw k).D _).i]; /-> ⊢ (∫ (a : Space), Gr u a) + ∑ i, ∫ (a : Space), (fderiv ℝ (w i) a) (ek i) = ∫ (x : Space), Gr u x -/ simp [intD (hw _)]
  rw [←this]
  --> ⊢ ∫ (x : Space), (4 * (‖x - R‖ ^ 2 + d))⁻¹ * u x ^ 2 ≤ ∫ (x : Space), Gr u x + ∑ k, (fderiv ℝ (w k) x) (ek k)
  refine integral_mono (h.sq.im (Continuous.inv₀ (by fun_prop) fun x => by positivity)) (h.gr.add T).i fun x => ?_
  --> x : Space  ⊢ (4 * (‖x - R‖ ^ 2 + d))⁻¹ * u x ^ 2 ≤ Gr u x + ∑ k, (fderiv ℝ (w k) x) (ek k)
  have hs : 0<‖x-R‖^2+d := by positivity
  have K k : (1/(2*(‖x-R‖^2+d))-5/4*(x k-R k)^2/(‖x-R‖^2+d)^2)*u x^2 ≤ fderiv ℝ u x (ek k)^2+fderiv ℝ (w k) x (ek k) := by
    have a : HasDerivAt (fun t : ℝ => (x+t•ek k) k-R k) 1 0 := by simpa using (hasDerivAt_id' (0:ℝ)).const_add (x k)
    have b := (((((hasDerivAt_id' (0:ℝ)).smul_const (ek k)).const_add x).sub_const R).norm_sq.add_const d).const_mul 2
    --> b : HasDerivAt (fun y => 2 * (‖x + y • ek k - R‖ ^ 2 + d)) (2 * (2 * inner ℝ (x + 0 • ek k - R) (1 • ek k))) 0
    rw [(line (hw k).d x (ek k)).unique ((a.fun_div b (by positivity)).fun_mul ((line h.d x (ek k)).fun_pow 2))]
    --> ⊢ … ≤ (fderiv ℝ u x) (ek k) ^ 2 + ((1 * (2 * (‖x + 0 • ek k - R‖ ^ 2 + d)) - ((x + 0 • ek k).ofLp k - R.ofLp k) * (2 * (2 * inner ℝ (x + 0 • ek k - R) (1 • ek k)))) / (2 * (‖x + 0 • ek k - R‖ ^ 2 + d)) ^ 2 * u (x + 0 • ek k) ^ 2 + ((x + 0 • ek k).ofLp k - R.ofLp k) / (2 * (‖x + 0 • ek k - R‖ ^ 2 + d)) * (↑2 * u (x + 0 • ek k) ^ (2 - 1) * (fderiv ℝ u x) (ek k)))
    simp [EuclideanSpace.inner_single_right]
    --> ⊢ ((‖x - R‖ ^ 2 + d)⁻¹ * 2⁻¹ - …) * u x ^ 2 ≤ (fderiv ℝ u x) (ek k) ^ 2 + ((2 * (‖x - R‖ ^ 2 + d) - (x.ofLp k - R.ofLp k) * (2 * (2 * (x.ofLp k - R.ofLp k)))) / (2 * (‖x - R‖ ^ 2 + d)) ^ 2 * u x ^ 2 + (x.ofLp k - R.ofLp k) / (2 * (‖x - R‖ ^ 2 + d)) * (2 * u x * (fderiv ℝ u x) (ek k)))
    generalize ‖x-R‖^2+d=s at *
    --> s : ℝ;  hs : 0 < s
    --> ⊢ (s⁻¹ * 2⁻¹ - 5 / 4 * (x.ofLp k - R.ofLp k) ^ 2 / s ^ 2) * u x ^ 2 ≤ (fderiv ℝ u x) (ek k) ^ 2 + ((2 * s - …) / (2 * s) ^ 2 * u x ^ 2 + (x.ofLp k - R.ofLp k) / (2 * s) * (2 * u x * (fderiv ℝ u x) (ek k)))
    rw [←sub_nonneg]
    --> ⊢ 0 ≤ … - (s⁻¹ * 2⁻¹ - 5 / 4 * (x.ofLp k - R.ofLp k) ^ 2 / s ^ 2) * u x ^ 2
    refine (sq_nonneg (fderiv ℝ u x (ek k)+(x k-R k)/(2*s)*u x)).trans_eq ?_
    --> ⊢ ((fderiv ℝ u x) (ek k) + (x.ofLp k - R.ofLp k) / (2 * s) * u x) ^ 2 = …
    field_simp; /-> ⊢ ((fderiv ℝ u x) (ek k) * 2 * s + (x.ofLp k - R.ofLp k) * u x) ^ 2 * 4 = 2 * (((fderiv ℝ u x) (ek k) ^ 2 * 2 * s ^ 2 + u x * (u x * (s - (x.ofLp k - R.ofLp k) ^ 2 * 2) + (fderiv ℝ u x) (ek k) * (x.ofLp k - R.ofLp k) * 2 * s)) * 4 - u x ^ 2 * (s * 4 - (x.ofLp k - R.ofLp k) ^ 2 * 2 * 5)) -/ ring
  have := sum_le_sum fun k (_ : k∈univ) => K k
  --> this : ∑ i, (1 / (2 * (‖x - R‖ ^ 2 + d)) - 5 / 4 * (x.ofLp i - R.ofLp i) ^ 2 / (‖x - R‖ ^ 2 + d) ^ 2) * u x ^ 2 ≤ ∑ i, ((fderiv ℝ u x) (ek i) ^ 2 + (fderiv ℝ (w i) x) (ek i))
  rw [sum_add_distrib] at this
  --> this : … ≤ ∑ x_1, (fderiv ℝ u x) (ek x_1) ^ 2 + ∑ x_1, (fderiv ℝ (w x_1) x) (ek x_1)
  refine le_trans ?_ this
  --> ⊢ (4 * (‖x - R‖ ^ 2 + d))⁻¹ * u x ^ 2 ≤ ∑ i, (1 / (2 * (‖x - R‖ ^ 2 + d)) - 5 / 4 * (x.ofLp i - R.ofLp i) ^ 2 / (‖x - R‖ ^ 2 + d) ^ 2) * u x ^ 2
  have e : ∑ k, (x k-R k)^2=‖x-R‖^2 := by simp [EuclideanSpace.norm_sq_eq]
  rw [←sum_mul,sum_sub_distrib,←sum_div _ (fun k => 5/4*(x k-R k)^2),←mul_sum,e]
  --> ⊢ (4 * (‖x - R‖ ^ 2 + d))⁻¹ * u x ^ 2 ≤ (∑ x_1, 1 / (2 * (‖x - R‖ ^ 2 + d)) - 5 / 4 * ‖x - R‖ ^ 2 / (‖x - R‖ ^ 2 + d) ^ 2) * u x ^ 2
  refine mul_le_mul_of_nonneg_right ?_ (sq_nonneg _)
  --> ⊢ (4 * (‖x - R‖ ^ 2 + d))⁻¹ ≤ ∑ x_1, 1 / (2 * (‖x - R‖ ^ 2 + d)) - 5 / 4 * ‖x - R‖ ^ 2 / (‖x - R‖ ^ 2 + d) ^ 2
  simp; field_simp; /-> ⊢ (‖x - R‖ ^ 2 + d) * 2 ≤ (‖x - R‖ ^ 2 + d) * 4 * 3 - ‖x - R‖ ^ 2 * 2 * 5 -/ linarith
lemma ballI (r : ℝ) : Integrable ((Metric.ball (0:Space) r).indicator fun x => 1/‖x‖) := by
  rw [integrable_indicator_iff measurableSet_ball]
  exact integrableOn_ball_of_norm_le_rpow (C:=1) (α:=1) (by simp) (by simp) (by simp [Real.rpow_neg_one]) (Measurable.aestronglyMeasurable (by fun_prop))
lemma coul1 {u : Space → ℝ} (h : Tf u) (R : Space) : Integrable fun x => 1/‖x-R‖*u x := by
  obtain ⟨r,hr⟩ := h.bd
  --> r : ℝ;  hr : ∀ (x : Space), r < ‖x‖ → u x = 0
  obtain ⟨C,hC⟩ := h.k.exists_bound_of_continuous h.c
  --> C : ℝ;  hC : ∀ (x : Space), ‖u x‖ ≤ C
  refine (((ballI (r+‖R‖+1)).comp_sub_right R).mul_bdd h.c.aestronglyMeasurable (.of_forall hC)).congr (.of_forall fun x => ?_)
  --> x : Space
  --> ⊢ (fun x => (Metric.ball 0 (r + ‖R‖ + 1)).indicator (fun x => 1 / ‖x‖) (x - R) * u x) x = (fun x => 1 / ‖x - R‖ * u x) x
  by_cases a : r<‖x‖
  --> a : r < ‖x‖
  · simp [hr x a]
  --> a : ¬r < ‖x‖
  · dsimp only; rw [Set.indicator_of_mem]; rw [mem_ball_zero_iff]; /-> ⊢ ‖x - R‖ < r + ‖R‖ + 1 -/ linarith [norm_sub_le x R]
def cap (r : ℝ) := 1/max r 0.00001
@[fun_prop] lemma capc : Continuous cap := Continuous.div (by fun_prop) (by fun_prop) fun x => by positivity
lemma cap1 (r) : cap r ≤ 100000 := by
  rw [cap,div_le_iff₀ (by positivity)]; /-> ⊢ 1 ≤ 100000 * max r 1e-5 -/ linarith [le_max_right r 0.00001]
lemma cap2 {r} (h : 0<r) : cap r ≤ 1/r := one_div_le_one_div_of_le h (le_max_left _ _)
lemma hcap {u : Space → ℝ} (h : Tf u) (R : Space) : ∫ x, 1/‖x-R‖*u x^2 ≤ (∫ x, cap ‖x-R‖*u x^2)+0.00001*∫ x, Gr u x := by
  have ae : ∀ᵐ x : Space, 0<‖x-R‖ := by filter_upwards [volume.ae_ne R] with x hx; /-> x : Space;  hx : x ≠ R -/ simpa [sub_eq_zero]
  have l (x : Space) (d : ℝ) (hd : 0<d) (hx : 0<‖x-R‖) : 1/√(‖x-R‖^2+d) ≤ 1/‖x-R‖ := one_div_le_one_div_of_le hx (Real.le_sqrt_of_sq_le (by linarith))
  have I (d : ℝ) (hd : 0<d) : Integrable fun x => 1/√(‖x-R‖^2+d)*u x^2 := h.sq.im (Continuous.div (by fun_prop) (by fun_prop) fun x => by positivity)
  refine le_of_tendsto (x:=nhdsWithin (0:ℝ) (Set.Ioi 0)) (tendsto_integral_filter_of_dominated_convergence (F:=fun d x => 1/√(‖x-R‖^2+d)*u x^2) _ (eventually_nhdsWithin_of_forall fun d hd => (I d hd).1) (eventually_nhdsWithin_of_forall fun d hd => ?_) (coul1 h.sq R) ?_) (eventually_nhdsWithin_of_forall fun d (hd : 0<d) => ?_)
  --> d : ℝ;  hd : d ∈ Set.Ioi 0
  --> ⊢ ∀ᵐ (a : Space), ‖1 / √(‖a - R‖ ^ 2 + d) * u a ^ 2‖ ≤ 1 / ‖a - R‖ * u a ^ 2
  · filter_upwards [ae] with x hx
    --> x : Space;  hx : 0 < ‖x - R‖  ⊢ ‖1 / √(‖x - R‖ ^ 2 + d) * u x ^ 2‖ ≤ 1 / ‖x - R‖ * u x ^ 2
    rw [Real.norm_of_nonneg (by positivity)]; /-> ⊢ 1 / √(‖x - R‖ ^ 2 + d) * u x ^ 2 ≤ 1 / ‖x - R‖ * u x ^ 2 -/ exact mul_le_mul_of_nonneg_right (l x d hd hx) (sq_nonneg _)
  --> ⊢ ∀ᵐ (a : Space), Filter.Tendsto (fun n => 1 / √(‖a - R‖ ^ 2 + n) * u a ^ 2) (nhdsWithin 0 (Set.Ioi 0)) (nhds (1 / ‖a - R‖ * u a ^ 2))
  · filter_upwards [ae] with x hx
    --> x : Space;  hx : 0 < ‖x - R‖
    --> ⊢ Filter.Tendsto (fun n => 1 / √(‖x - R‖ ^ 2 + n) * u x ^ 2) (nhdsWithin 0 (Set.Ioi 0)) (nhds (1 / ‖x - R‖ * u x ^ 2))
    have : ContinuousAt (fun d => 1/√(‖x-R‖^2+d)*u x^2) 0 := by fun_prop (disch:=positivity)
    simpa using this.tendsto.mono_left nhdsWithin_le_nhds
  --> d : ℝ;  hd : 0 < d  ⊢ ∫ (a : Space), 1 / √(‖a - R‖ ^ 2 + d) * u a ^ 2 ≤ …
  · grw [←hardy h R hd]
    --> ⊢ … ≤ … + 1e-5 * ∫ (x : Space), (4 * (‖x - R‖ ^ 2 + d))⁻¹ * u x ^ 2
    have a : Integrable fun x => cap ‖x-R‖*u x^2 := h.sq.im (by fun_prop)
    have b : Integrable fun x => (4*(‖x-R‖^2+d))⁻¹*u x^2 := h.sq.im (Continuous.inv₀ (by fun_prop) fun x => by positivity)
    rw [←integral_const_mul,←integral_add a (b.const_mul _)]
    --> ⊢ … ≤ ∫ (a : Space), cap ‖a - R‖ * u a ^ 2 + 1e-5 * ((4 * (‖a - R‖ ^ 2 + d))⁻¹ * u a ^ 2)
    refine integral_mono_ae (I d hd) (a.add (b.const_mul _)) ?_
    --> ⊢ (fun a => 1 / √(‖a - R‖ ^ 2 + d) * u a ^ 2) ≤ᵐ[volume] fun a => …
    filter_upwards [ae] with x hx
    --> x : Space;  hx : 0 < ‖x - R‖
    --> ⊢ 1 / √(‖x - R‖ ^ 2 + d) * u x ^ 2 ≤ cap ‖x - R‖ * u x ^ 2 + 1e-5 * ((4 * (‖x - R‖ ^ 2 + d))⁻¹ * u x ^ 2)
    rw [←mul_assoc,←add_mul]; refine mul_le_mul_of_nonneg_right ?_ (sq_nonneg _)
    --> ⊢ 1 / √(‖x - R‖ ^ 2 + d) ≤ cap ‖x - R‖ + 1e-5 * (4 * (‖x - R‖ ^ 2 + d))⁻¹
    have e : (4*(‖x-R‖^2+d))⁻¹=(1/√(‖x-R‖^2+d))^2/4 := by rw [div_pow,Real.sq_sqrt (by positivity)]; /-> ⊢ (4 * (‖x - R‖ ^ 2 + d))⁻¹ = 1 ^ 2 / (‖x - R‖ ^ 2 + d) / 4 -/ field_simp
    have := l x d hd hx
    --> this : 1 / √(‖x - R‖ ^ 2 + d) ≤ 1 / ‖x - R‖
    rw [e,cap]; generalize 1/√(‖x-R‖^2+d)=w at *
    --> w : ℝ;  e : (4 * (‖x - R‖ ^ 2 + d))⁻¹ = w ^ 2 / 4;  this : w ≤ 1 / ‖x - R‖
    --> ⊢ w ≤ 1 / max ‖x - R‖ 1e-5 + 1e-5 * (w ^ 2 / 4)
    rcases max_choice ‖x-R‖ 0.00001 with e|e <;> rw [e]
    --> e : max ‖x - R‖ 1e-5 = ‖x - R‖  ⊢ w ≤ 1 / ‖x - R‖ + 1e-5 * (w ^ 2 / 4)
    · linarith [sq_nonneg w]
    --> e : max ‖x - R‖ 1e-5 = 1e-5  ⊢ w ≤ 1 / 1e-5 + 1e-5 * (w ^ 2 / 4)
    · norm_num; /-> ⊢ w ≤ 100000 + 1 / 100000 * (w ^ 2 / 4) -/ linarith [sq_nonneg (w-200000)]
def Vn (x : Space) := ∑ a : Fin nuclei.length, nuclei[a.1].1*(1/‖x-nuclei[a.1].2‖)
def Vc (x : Space) := ∑ a : Fin nuclei.length, nuclei[a.1].1*cap ‖x-nuclei[a.1].2‖
@[fun_prop] lemma Vcc : Continuous Vc := by unfold Vc; /-> ⊢ Continuous fun x => ∑ a, nuclei[↑a].1 * cap ‖x - nuclei[↑a].2‖ -/ fun_prop
lemma Zpos (a : Fin nuclei.length) : 0≤nuclei[a.1].1 :=
  (show ∀ n ∈ nuclei, 0≤n.1 by simp [nuclei]) _ (List.getElem_mem _)
lemma Zsum : ∑ a : Fin nuclei.length, nuclei[a.1].1=16 := by
  rw [Fin.sum_univ_fun_getElem nuclei Prod.fst]; /-> ⊢ (List.map Prod.fst nuclei).sum = 16 -/ norm_num [nuclei]
lemma VnI {u} (h : Tf u) : Integrable fun x => Vn x*u x := by
  simp only [Vn,sum_mul,mul_assoc]; /-> ⊢ Integrable (fun x => ∑ x_1, nuclei[↑x_1].1 * (1 / ‖x - nuclei[↑x_1].2‖ * u x)) volume -/ exact integrable_finset_sum _ fun a _ => (coul1 h _).const_mul _
lemma Vcap {u} (h : Tf u) : ∫ x, Vn x*u x^2 ≤ (∫ x, Vc x*u x^2)+16*(0.00001*∫ x, Gr u x) := by
  rw [←Zsum]; simp only [Vn,Vc,sum_mul,mul_assoc]
  --> ⊢ ∫ (x : Space), ∑ x_1, nuclei[↑x_1].1 * (1 / ‖x - nuclei[↑x_1].2‖ * u x ^ 2) ≤ (∫ (x : Space), ∑ x_1, nuclei[↑x_1].1 * (cap ‖x - nuclei[↑x_1].2‖ * u x ^ 2)) + ∑ i, nuclei[↑i].1 * (1e-5 * ∫ (x : Space), Gr u x)
  rw [integral_finset_sum _ fun a _ => (coul1 h.sq _).const_mul _,integral_finset_sum _ fun a _ => (h.sq.im (by fun_prop)).const_mul _,←sum_add_distrib]
  --> ⊢ ∑ i, ∫ (a : Space), nuclei[↑i].1 * (1 / ‖a - nuclei[↑i].2‖ * u a ^ 2) ≤ ∑ x, ((∫ (a : Space), nuclei[↑x].1 * (cap ‖a - nuclei[↑x].2‖ * u a ^ 2)) + nuclei[↑x].1 * (1e-5 * ∫ (x : Space), Gr u x))
  refine sum_le_sum fun a _ => ?_
  --> a : Fin nuclei.length;  x✝ : a ∈ univ
  --> ⊢ ∫ (a_1 : Space), nuclei[↑a].1 * (1 / ‖a_1 - nuclei[↑a].2‖ * u a_1 ^ 2) ≤ (∫ (a_1 : Space), nuclei[↑a].1 * (cap ‖a_1 - nuclei[↑a].2‖ * u a_1 ^ 2)) + nuclei[↑a].1 * (1e-5 * ∫ (x : Space), Gr u x)
  rw [integral_const_mul,integral_const_mul,←mul_add]; /-> ⊢ nuclei[↑a].1 * ∫ (a_1 : Space), 1 / ‖a_1 - nuclei[↑a].2‖ * u a_1 ^ 2 ≤ nuclei[↑a].1 * ((∫ (a_1 : Space), cap ‖a_1 - nuclei[↑a].2‖ * u a_1 ^ 2) + 1e-5 * ∫ (x : Space), Gr u x) -/ exact mul_le_mul_of_nonneg_left (hcap h _) (Zpos a)
lemma uncap {u W} (h : Tf u) (c : Continuous W) : ∫ x, (0.49984*Gr u x+(W x-Vc x)*u x^2) ≤ ∫ x, (Gr u x/2-Vn x*u x^2+W x*u x^2) := by
  have a := h.gr.i; have b := VnI h.sq; have c := h.sq.im c; have d := h.sq.im Vcc
  --> a : Integrable (Gr u) volume;  b : Integrable (fun x => Vn x * u x ^ 2) volume
  --> c : Integrable (fun x => W x * u x ^ 2) volume;  d : Integrable (fun x => Vc x * u x ^ 2) volume
  simp only [sub_mul]
  --> ⊢ ∫ (x : Space), 0.49984 * Gr u x + (W x * u x ^ 2 - Vc x * u x ^ 2) ≤ …
  rw [integral_add (a.const_mul _) (c.sub' d),integral_sub c d,integral_add ((a.div_const _).sub' b) c,integral_sub (a.div_const _) b,integral_const_mul,integral_div]
  --> ⊢ (0.49984 * ∫ (a : Space), Gr u a) + ((∫ (a : Space), W a * u a ^ 2) - ∫ (a : Space), Vc a * u a ^ 2) ≤ ((∫ (a : Space), Gr u a) / 2 - ∫ (a : Space), Vn a * u a ^ 2) + ∫ (a : Space), W a * u a ^ 2
  linarith [Vcap h]
variable {n : ℕ}
def ins (i : Fin (n+1)) (y : Space) (r : Cf n) : Cf (n+1) := i.insertNth y r
@[simp] lemma ins1 (i : Fin (n+1)) (y r) : ins i y r i=y := by simp [ins]
@[simp] lemma ins2 (i : Fin (n+1)) (y r j) : ins i y r (i.succAbove j)=r j := by simp [ins]
lemma insS (i : Fin (n+1)) : ContDiff ℝ (⊤:ℕ∞) fun p : Space × Cf n => ins i p.1 p.2 := by
  rw [contDiff_pi,i.forall_iff_succAbove]; simp; exact ⟨by fun_prop,fun j => by fun_prop⟩
lemma cext (i : Fin (n+1)) {x y : Cf (n+1)} (a : x i=y i) (b : ∀ j, x (i.succAbove j)=y (i.succAbove j)) : x=y := funext (i.forall_iff_succAbove.2 ⟨a,b⟩)
lemma insI (i : Fin (n+1)) {F : Cf (n+1) → ℝ} : Integrable (fun p : Space × Cf n => F (ins i p.1 p.2)) (volume.prod volume) ↔ Integrable F := …  -- left out, as it's much like another proof
lemma insE (i : Fin (n+1)) (F : Cf (n+1) → ℝ) : ∫ x, F x=∫ p : Space × Cf n, F (ins i p.1 p.2) ∂(volume.prod volume) :=
  ((volume_preserving_piFinSuccAbove (fun _ => Space) i).symm.integral_comp' F).symm
lemma fub1 (i : Fin (n+1)) {F : Cf (n+1) → ℝ} (h : Integrable F) : ∫ x, F x=∫ r, ∫ y, F (ins i y r) := by rw [insE i,integral_prod_symm _ ((insI i).2 h)]
lemma fub2 (i : Fin (n+1)) {F : Cf (n+1) → ℝ} (h : Integrable F) : ∫ x, F x=∫ y, ∫ r, F (ins i y r) := by rw [insE i,integral_prod _ ((insI i).2 h)]
lemma nr1 (i : Fin (n+1)) (y r) : ‖y‖≤‖ins i y r‖ := by simpa using norm_le_pi_norm (ins i y r) i
lemma nr2 (i : Fin (n+1)) (y r) : ‖r‖≤‖ins i y r‖ := (pi_norm_le_iff_of_nonneg (norm_nonneg _)).2 fun j => by simpa using norm_le_pi_norm (ins i y r) (i.succAbove j)
lemma Tf.s1 {u : Cf (n+1) → ℝ} (h : Tf u) (i r) : Tf fun y => u (ins i y r) := by
  obtain ⟨R,H⟩ := h.bd
  exact ⟨h.s.comp ((insS i).comp (contDiff_prodMk_left r)),cpt R fun y a => H _ (a.trans_le (nr1 ..))⟩
lemma Tf.s2 {u : Cf (n+1) → ℝ} (h : Tf u) (i y) : Tf fun r => u (ins i y r) := by
  obtain ⟨R,H⟩ := h.bd
  --> R : ℝ;  H : ∀ (x : Cf (n + 1)), R < ‖x‖ → u x = 0
  exact ⟨h.s.comp ((insS i).comp (contDiff_prodMk_right y)),cpt R fun y a => H _ (a.trans_le (nr2 ..))⟩
lemma coulN {u : Cf (n+1) → ℝ} (h : Tf u) (i) (c : Cf n → Space) (hc : Continuous c) : Integrable (fun p : Space × Cf n => 1/‖p.1-c p.2‖*u (ins i p.1 p.2)) (volume.prod volume) := by
  obtain ⟨r,hr⟩ := h.bd
  --> r : ℝ;  hr : ∀ (x : Cf (n + 1)), r < ‖x‖ → u x = 0
  obtain ⟨C,hC⟩ := h.k.exists_bound_of_continuous h.c
  --> C : ℝ;  hC : ∀ (x : Cf (n + 1)), ‖u x‖ ≤ C
  obtain ⟨B,hB⟩ := (isCompact_closedBall (0:Cf n) r).exists_bound_of_continuousOn hc.continuousOn
  --> B : ℝ;  hB : ∀ x ∈ Metric.closedBall 0 r, ‖c x‖ ≤ B
  have a : Integrable ((Metric.closedBall (0:Cf n) r).indicator fun _ => (1:ℝ)) := (integrable_indicator_iff measurableSet_closedBall).2 (continuousOn_const.integrableOn_compact (isCompact_closedBall _ _))
  --> a : Integrable ((Metric.closedBall 0 r).indicator fun x => 1) volume
  have m := (MeasurePreserving.id (volume : Measure (Cf n))).skew_product (g:=fun r (y:Space) => y-c r) (μc:=volume) (μd:=volume) (by fun_prop) (.of_forall fun r => (measurePreserving_sub_right _ _).map_eq)
  --> m : MeasurePreserving (fun p => (id p.1, p.2 - c p.1)) (volume.prod volume) (volume.prod volume)
  refine ((m.integrable_comp_of_integrable (a.mul_prod (ballI (r+B+1)))).swap.mul_bdd (h.c.comp (insS i).continuous).aestronglyMeasurable (.of_forall fun _ => hC _)).congr (.of_forall fun ⟨y,x⟩ => ?_)
  --> x✝ : Space × Cf n;  y : Space;  x : Cf n
  --> ⊢ (fun x => (((fun z => (Metric.closedBall 0 r).indicator (fun x => 1) z.1 * (Metric.ball 0 (r + B + 1)).indicator (fun x => 1 / ‖x‖) z.2) ∘ fun p => (id p.1, p.2 - c p.1)) ∘ Prod.swap) x * (u ∘ fun p => ins i p.1 p.2) x) (y, x) = … (y, x)
  by_cases a : r<‖ins i y x‖
  --> a : r < ‖ins i y x‖
  · simp [hr _ a]
  --> a : ¬r < ‖ins i y x‖
  have b : ‖x‖≤r := by linarith [nr2 i y x]
  have : ‖y-c x‖<r+B+1 := by linarith [nr1 i y x,hB x (by simpa),norm_sub_le y (c x)]
  simp [b,this]
lemma VI {u : Cf (n+1) → ℝ} (h : Tf u) (i) : Integrable fun x => Vn (x i)*u x := by
  simp only [Vn,sum_mul,mul_assoc]
  --> ⊢ Integrable (fun x => ∑ x_1, nuclei[↑x_1].1 * (1 / ‖x i - nuclei[↑x_1].2‖ * u x)) volume
  refine integrable_finset_sum _ fun a _ => .const_mul ((insI i).1 ?_) _
  --> a : Fin nuclei.length;  x✝ : a ∈ univ
  --> ⊢ Integrable (fun p => 1 / ‖ins i p.1 p.2 i - nuclei[↑a].2‖ * u (ins i p.1 p.2)) (volume.prod volume)
  simpa using coulN h i (fun _ => nuclei[a.1].2) continuous_const
lemma RI {u : Cf (n+1) → ℝ} (h : Tf u) (i j) : Integrable fun x => 1/‖x i-x j‖*u x := by
  revert j; rw [i.forall_iff_succAbove]
  --> ⊢ Integrable (fun x => 1 / ‖x i - x i‖ * u x) volume ∧ ∀ (i_1 : Fin n), Integrable (fun x => 1 / ‖x i - x (i.succAbove i_1)‖ * u x) volume
  refine ⟨by simp,fun j => (insI i).1 ?_⟩
  --> j : Fin n
  --> ⊢ Integrable (fun p => 1 / ‖ins i p.1 p.2 i - ins i p.1 p.2 (i.succAbove j)‖ * u (ins i p.1 p.2)) (volume.prod volume)
  simpa using coulN h i (fun r => r j) (by fun_prop)
def Anti (s : Finset (Fin n)) (u : Cf n → ℝ) := ∀ i ∈ s, ∀ j ∈ s, i≠j → ∀ x, u (x ∘ Equiv.swap i j)= -u x
def pr (g : Space → ℝ) (u : Cf (n+1) → ℝ) (i) (r : Cf n) := ∫ y, g y*u (ins i y r)
lemma prL {g} {u : Cf (n+1) → ℝ} (hg : MemLp g 2) (h : Tf u) (i) : MemLp (pr g u i) 2 := by
  obtain ⟨R,H⟩ := h.bd
  --> R : ℝ;  H : ∀ (x : Cf (n + 1)), R < ‖x‖ → u x = 0
  refine Continuous.memLp_of_hasCompactSupport ?_ (cpt R fun r a => by simp [pr,fun y => H _ (a.trans_le (nr2 i y r))])
  --> ⊢ Continuous (pr g u i)
  rw [←continuousOn_univ]
  --> ⊢ ContinuousOn (pr g u i) Set.univ
  exact continuousOn_integral_bilinear_of_locally_integrable_of_compact_support (ContinuousLinearMap.mul ℝ ℝ) (f:=fun r y => u (ins i y r)) (isCompact_closedBall 0 R) ((h.c.comp (insS i).continuous).comp continuous_swap).continuousOn (fun r y _ a => H _ (lt_of_lt_of_le (by simpa using a) (nr1 ..))) ((hg.locallyIntegrable (by simp)).integrableOn_isCompact (isCompact_closedBall 0 R))
lemma bessel {g} {u : Cf (n+1) → ℝ} (hg : MemLp g 2) (h : Tf u) {s} (A : Anti s u) : ∑ i ∈ s, ∫ r, pr g u i r^2 ≤ (∫ y, g y^2)*∫ x, u x^2 := by
  let b (i) (x : Cf (n+1)) := g (x i)*∫ y, g y*u (Function.update x i y)
  have e i y r : b i (ins i y r)=g y*pr g u i r := by simp [b,pr,ins]
  have L i : MemLp (b i) 2 := by
    have m := (volume_preserving_piFinSuccAbove (fun _ => Space) i).symm
    --> m : MeasurePreserving (⇑(MeasurableEquiv.piFinSuccAbove (fun x => Space) i).symm) volume volume
    refine (memLp_two_iff_integrable_sq ((m.aestronglyMeasurable_comp_iff (MeasurableEquiv.measurableEmbedding _)).1 ?_)).2 ((insI i).1 ?_)
    --> ⊢ AEStronglyMeasurable (b i ∘ ⇑(MeasurableEquiv.piFinSuccAbove (fun x => Space) i).symm) volume
    · exact (hg.1.comp_fst.mul (prL hg h i).1.comp_snd).congr (.of_forall fun p => (e i p.1 p.2).symm)
    --> ⊢ Integrable (fun p => b i (ins i p.1 p.2) ^ 2) (volume.prod volume)
    · simpa only [e,mul_pow] using hg.integrable_sq.mul_prod (prL hg h i).integrable_sq
  have I i j : Integrable fun x => b i x*b j x := (L i).integrable_mul (L j)
  have J i : Integrable fun x => b i x*u x := (L i).integrable_mul (q:=2) (h.c.memLp_of_hasCompactSupport h.k)
  have e1 i : ∫ x, b i x*u x=∫ r, pr g u i r^2 := by
    rw [fub1 i (J i)]; congr 1; ext r; simp only [e,mul_right_comm _ (pr g u i r),integral_mul_const,pow_two]; /-> r : Cf n  ⊢ (∫ (a : Space), g a * u (ins i a r)) * pr g u i r = pr g u i r * pr g u i r -/ rfl
  have e2 i : ∫ x, b i x*b i x=(∫ y, g y^2)*∫ r, pr g u i r^2 := by
    rw [fub1 i (I i i)]; /-> ⊢ ∫ (r : Cf n) (y : Space), b i (ins i y r) * b i (ins i y r) = … -/ simp only [e,←pow_two,mul_pow,integral_mul_const,integral_const_mul]
  have e3 i (hi : i∈s) j (hj : j∈s) (ne : j≠i) : ∫ x, b i x*b j x=0 := by
    rw [fub1 i (I i j)]
    --> ⊢ ∫ (r : Cf n) (y : Space), b i (ins i y r) * b j (ins i y r) = 0
    obtain ⟨k,rfl⟩ := Fin.exists_succAbove_eq ne
    --> k : Fin n;  hj : i.succAbove k ∈ s;  ne : i.succAbove k ≠ i
    --> ⊢ ∫ (r : Cf n) (y : Space), b i (ins i y r) * b (i.succAbove k) (ins i y r) = 0
    refine integral_eq_zero_of_ae (.of_forall fun r => ?_)
    --> r : Cf n  ⊢ (fun r => ∫ (y : Space), b i (ins i y r) * b (i.succAbove k) (ins i y r)) r = 0 r
    let w y z := u (ins i y (Function.update r k z))
    have a y z : w z y= -w y z := by
      rw [←A i hi _ hj ne.symm]; refine congrArg u (cext i (by simp) fun l => ?_)
      --> l : Fin n
      --> ⊢ ins i z (Function.update r k y) (i.succAbove l) = (ins i y (Function.update r k z) ∘ ⇑(Equiv.swap i (i.succAbove k))) (i.succAbove l)
      by_cases c : l=k <;> simp [c,Equiv.swap_apply_def]
    obtain ⟨R,H⟩ := h.bd
    --> R : ℝ;  H : ∀ (x : Cf (n + 1)), R < ‖x‖ → u x = 0
    obtain ⟨C,hC⟩ := h.k.exists_bound_of_continuous h.c
    --> C : ℝ;  hC : ∀ (x : Cf (n + 1)), ‖u x‖ ≤ C
    have g1 := ((hg.locallyIntegrable (by simp)).integrableOn_isCompact (isCompact_closedBall 0 R)).integrable_indicator measurableSet_closedBall
    --> g1 : Integrable ((Metric.closedBall 0 R).indicator g) volume
    have wc : Continuous fun p : Space × Space => w p.1 p.2 := (h.c.comp (insS i).continuous).comp (f:=fun p : Space × Space => (p.1,Function.update r k p.2)) (by fun_prop)
    have w0 y z (c : R<‖y‖) : w y z=0 := H _ (c.trans_le (nr1 ..))
    have sw := integral_integral_swap (μ:=volume) (ν:=volume) (f:=fun y z => g y*g z*w y z) (((g1.mul_prod g1).mul_bdd wc.aestronglyMeasurable (.of_forall fun _ => hC _)).congr (.of_forall fun ⟨y,z⟩ => by
      --> x✝ : Space × Space;  y z : Space
      --> ⊢ (fun x => (Metric.closedBall 0 R).indicator g x.1 * (Metric.closedBall 0 R).indicator g x.2 * w x.1 x.2) (y, z) = Function.uncurry (fun y z => g y * g z * w y z) (y, z)
      rcases lt_or_ge R ‖y‖ with c|c
      --> c : R < ‖y‖
      · simp [w0 y z c]
      --> c : ‖y‖ ≤ R
      rcases lt_or_ge R ‖z‖ with d|d
      --> d : R < ‖z‖
      · simp [a z y,w0 z y d]
      --> d : ‖z‖ ≤ R
      simp [c,d]))
    --> sw : ∫ (x : Space) (y : Space), g x * g y * w x y = ∫ (y : Space) (x : Space), g x * g y * w x y
    have : ∫ z, ∫ y, g y*g z*w y z= -∫ y, ∫ z, g y*g z*w y z := by
      simp only [←integral_neg]; congr 1; ext y; congr 1; ext z; rw [a y z]; /-> y z : Space  ⊢ g z * g y * -w y z = -(g y * g z * w y z) -/ ring
    have z : (pr g u i r*g (r k))*∫ y, ∫ z, g y*g z*w y z=0 := mul_eq_zero_of_right _ (by linarith)
    refine Eq.trans ?_ z
    --> ⊢ … = pr g u i r * g (r k) * ∫ (y : Space) (z : Space), g y * g z * w y z
    have up y z : Function.update (ins i y r) (i.succAbove k) z=ins i y (Function.update r k z) := cext i (by simp) fun l => by simp [Function.update_apply]
    simp only [e]; simp only [b,up,ins2,←integral_const_mul,w]; congr 1; ext y; congr 1; ext z; /-> y z : Space  ⊢ g y * pr g u i r * (g (r k) * (g z * u (ins i y (Function.update r k z)))) = pr g u i r * g (r k) * (g y * g z * u (ins i y (Function.update r k z))) -/ ring
  have Q (t : ℝ) : 0≤(∫ x, u x^2)*(t*t)+(2*∑ i ∈ s, ∫ r, pr g u i r^2)*t+(∫ y, g y^2)*∑ i ∈ s, ∫ r, pr g u i r^2 := by
    have : 0≤∫ x, (u x^2*(t*t)+(2*∑ i ∈ s, b i x*u x)*t+∑ i ∈ s, ∑ j ∈ s, b i x*b j x) := integral_nonneg fun x => by
      --> x : Cf (n + 1)
      --> ⊢ 0 x ≤ u x ^ 2 * (t * t) + (2 * ∑ i ∈ s, b i x * u x) * t + ∑ i ∈ s, ∑ j ∈ s, b i x * b j x
      simp only [←mul_sum,←sum_mul,Pi.zero_apply]; /-> ⊢ 0 ≤ u x ^ 2 * (t * t) + 2 * ((∑ i ∈ s, b i x) * u x) * t + (∑ i ∈ s, b i x) * ∑ i ∈ s, b i x -/ linarith [sq_nonneg (u x*t+∑ i ∈ s, b i x)]
    have a := h.sq.i.mul_const (t*t)
    --> a : Integrable (fun x => u x ^ 2 * (t * t)) volume
    have c := ((integrable_finset_sum s fun i _ => J i).const_mul 2).mul_const t
    --> c : Integrable (fun x => (2 * ∑ i ∈ s, b i x * u x) * t) volume
    have d := fun i (_ : i∈s) => integrable_finset_sum s fun j _ => I i j
    --> d : ∀ i ∈ s, Integrable (fun a => ∑ i_1 ∈ s, b i a * b i_1 a) volume
    rw [integral_add (by exact a.add c) (integrable_finset_sum s d),integral_add a c,integral_mul_const,integral_mul_const,integral_const_mul,integral_finset_sum s d,integral_finset_sum s fun i _ => J i] at this
    --> this : 0 ≤ (∫ (a : Cf (n + 1)), u a ^ 2) * (t * t) + (2 * ∑ i ∈ s, ∫ (a : Cf (n + 1)), b i a * u a) * t + ∑ i ∈ s, ∫ (a : Cf (n + 1)), ∑ i_1 ∈ s, b i a * b i_1 a
    simp only [e1] at this
    --> this : 0 ≤ … + (2 * ∑ x ∈ s, ∫ (r : Cf n), pr g u x r ^ 2) * t + …
    refine this.trans_eq ?_; congr 1; rw [mul_sum]; refine sum_congr rfl fun i hi => ?_
    --> i : Fin (n + 1);  hi : i ∈ s
    --> ⊢ ∫ (a : Cf (n + 1)), ∑ i_1 ∈ s, b i a * b i_1 a = (∫ (y : Space), g y ^ 2) * ∫ (r : Cf n), pr g u i r ^ 2
    rw [integral_finset_sum s fun j _ => I i j,sum_eq_single_of_mem i hi (e3 i hi),e2]
  have := discrim_le_zero Q
  --> this : discrim (∫ (x : Cf (n + 1)), u x ^ 2) (2 * ∑ i ∈ s, ∫ (r : Cf n), pr g u i r ^ 2) ((∫ (y : Space), g y ^ 2) * ∑ i ∈ s, ∫ (r : Cf n), pr g u i r ^ 2) ≤ 0
  have p : 0≤(∫ y, g y^2)*∫ x, u x^2 := by positivity
  unfold discrim at this
  --> this : … ^ 2 - (4 * ∫ (x : Cf (n + 1)), u x ^ 2) * … ≤ 0
  by_contra! c
  --> c : (∫ (y : Space), g y ^ 2) * ∫ (x : Cf (n + 1)), u x ^ 2 < ∑ i ∈ s, ∫ (r : Cf n), pr g u i r ^ 2
  --> ⊢ False
  linarith [mul_pos (sub_pos.2 c) (p.trans_lt c)]
end Z
end
noncomputable section
open MeasureTheory Finset
namespace Z
variable {n : ℕ}
abbrev ee (i : Fin n) (k : Fin 3) : Cf n := Pi.single i (ek k)
def Pot (x : Cf n) := (∑ i, ∑ j, 1/‖x i-x j‖)/2-∑ i, Vn (x i)+nuclearRepulsion nuclei
lemma potE (p) (x : Cf n) : (molecule n p nuclei).potential x=Pot x := by
  have a (y : Space) : (nuclei.map fun n => n.1/‖y-n.2‖).sum=Vn y := by
    rw [←Fin.sum_univ_fun_getElem]; /-> ⊢ ∑ i, nuclei[↑i].1 / ‖y - nuclei[↑i].2‖ = Vn y -/ simp only [Vn,mul_one_div]
  have b i j : 1/‖x i-x j‖=(if j < i then 1/‖x i-x j‖ else 0)+(if i<j then 1/‖x j-x i‖ else 0) := by
    rcases lt_trichotomy i j with h|h|h
    --> h : i < j
    · simp [h,h.not_gt,norm_sub_rev]
    --> h : i = j
    · simp [h]
    --> h : j < i
    · simp [h,h.not_gt]
  simp only [molecule,coulomb,Pot,a,sum_sub_distrib]; congr 2
  --> ⊢ ∑ x_1, ∑ j < x_1, 1 / ‖x x_1 - x j‖ = (∑ i, ∑ j, 1 / ‖x i - x j‖) / 2
  rw [sum_congr rfl fun i _ => sum_congr (s₁:=univ) rfl fun j _ => b i j]
  --> ⊢ ∑ x_1, ∑ j < x_1, 1 / ‖x x_1 - x j‖ = (∑ i, ∑ j, ((if j < i then 1 / ‖x i - x j‖ else 0) + if i < j then 1 / ‖x j - x i‖ else 0)) / 2
  simp only [sum_add_distrib]; rw [sum_comm (f:=fun i j => if i<j then _ else _)]
  --> ⊢ ∑ x_1, ∑ j < x_1, 1 / ‖x x_1 - x j‖ = ((∑ x_1, ∑ x_2, if x_2 < x_1 then 1 / ‖x x_1 - x x_2‖ else 0) + ∑ y, ∑ x_1, if x_1 < y then 1 / ‖x y - x x_1‖ else 0) / 2
  simp [←sum_filter,filter_gt_eq_Iio]
lemma PotI {u : Cf (n+1) → ℝ} (h : Tf u) : Integrable fun x => Pot x*u x := by
  simp only [Pot,add_mul,sub_mul,div_mul_eq_mul_div _ (2:ℝ),sum_mul]
  --> ⊢ Integrable (fun x => (∑ x_1, ∑ i, 1 / ‖x x_1 - x i‖ * u x) / 2 - ∑ i, Vn (x i) * u x + nuclearRepulsion nuclei * u x) volume
  exact (((integrable_finset_sum _ fun i _ => integrable_finset_sum _ fun j _ => RI h i j).div_const _).sub (integrable_finset_sum _ fun i _ => VI h i)).add (h.i.const_mul _)
def den (a b : ℝ) (u v : Cf n → ℝ) (x : Cf n) := a*((∑ i, ∑ k, fderiv ℝ u x (ee i k)*fderiv ℝ v x (ee i k))/2+Pot x*(u x*v x))+b*(u x*v x)
def BF (a b : ℝ) (u v : Cf n → ℝ) := ∫ x, den a b u v x
def LL (s : Finset (Fin n)) (k : Fin n) (u : Cf n → ℝ) (x : Cf n) := u x+(-1)*∑ j ∈ s, u (x ∘ Equiv.swap k j)
section
variable {u v w : Cf (n+1) → ℝ} {a b : ℝ} {s t : Finset (Fin (n+1))} {k : Fin (n+1)}
lemma denI (h : Tf u) (g : Tf v) : Integrable (den a b u v) :=
  ((((Tf.sum _ fun _ => Tf.sum _ fun _ => (g.D _).ml (h.D _).s).i.div_const _).add (PotI (g.ml h.s))).const_mul _).add ((g.ml h.s).i.const_mul _)
lemma Bsym (u v : Cf n → ℝ) : BF a b u v=BF a b v u := by simp only [BF,den,mul_comm]
lemma Badd (h : Tf u) (g : Tf v) (f : Tf w) : BF a b u (fun x => v x+w x)=BF a b u v+BF a b u w := by
  unfold BF; rw [←integral_add (denI h g) (denI h f)]; congr 1; ext x
  --> x : Cf (n + 1)  ⊢ den a b u (fun x => v x + w x) x = den a b u v x + den a b u w x
  simp only [den,fderiv_fun_add (g.d x) (f.d x),ContinuousLinearMap.add_apply,mul_add,sum_add_distrib]; ring
lemma Bcm (g : Tf v) (c : ℝ) : BF a b u (fun x => c*v x)=c*BF a b u v := by
  unfold BF; rw [←integral_const_mul]; congr 1; ext x
  --> x : Cf (n + 1)  ⊢ den a b u (fun x => c * v x) x = c * den a b u v x
  simp only [den,Dcm g,mul_left_comm _ c,←mul_sum]; /-> ⊢ a * ((c * ∑ i, ∑ i_1, (fderiv ℝ u x) (ee i i_1) * (fderiv ℝ v x) (ee i i_1)) / 2 + c * (Pot x * (u x * v x))) + c * (b * (u x * v x)) = c * (a * ((∑ i, ∑ k, (fderiv ℝ u x) (ee i k) * (fderiv ℝ v x) (ee i k)) / 2 + Pot x * (u x * v x)) + b * (u x * v x)) -/ ring
lemma Bcc (g : Tf v) (c : ℝ) : BF a b (fun x => c*v x) (fun x => c*v x)=c^2*BF a b v v := by
  rw [Bcm g,Bsym,Bcm g]; /-> ⊢ c * (c * BF a b v v) = c ^ 2 * BF a b v v -/ ring
lemma Bsum {v : Fin (n+1) → Cf (n+1) → ℝ} (h : Tf u) (g : ∀ i, Tf (v i)) : BF a b u (fun x => ∑ i ∈ s, v i x)=∑ i ∈ s, BF a b u (v i) := by
  induction s using Finset.induction with
  --> ⊢ (BF a b u fun x => ∑ i ∈ ∅, v i x) = ∑ i ∈ ∅, BF a b u (v i)
  | empty => simp [BF,den]
  --> i : Fin (n + 1);  hi : i ∉ s;  ih : (BF a b u fun x => ∑ i ∈ s, v i x) = ∑ i ∈ s, BF a b u (v i)
  --> ⊢ (BF a b u fun x => ∑ i ∈ insert i s, v i x) = ∑ i ∈ insert i s, BF a b u (v i)
  | insert i s hi ih => simp only [sum_insert hi]; /-> ⊢ (BF a b u fun x => v i x + ∑ i ∈ s, v i x) = BF a b u (v i) + ∑ i ∈ s, BF a b u (v i) -/ rw [Badd h (g i) (Tf.sum s g),ih]
lemma Bn (u : Cf n → ℝ) : BF 0 1 u u=∫ x, u x^2 := by simp [BF,den,pow_two]
lemma Bn0 (u : Cf n → ℝ) : 0≤BF 0 1 u u := by rw [Bn]; /-> ⊢ 0 ≤ ∫ (x : Cf n), u x ^ 2 -/ positivity
lemma Bsp (h : Tf u) (b) : BF 1 b u u=BF 1 0 u u+b*BF 0 1 u u := by
  unfold BF; rw [←integral_const_mul,←integral_add (denI h h) ((denI h h).const_mul _)]; /-> ⊢ ∫ (x : Cf (n + 1)), den 1 b u u x = ∫ (a : Cf (n + 1)), den 1 0 u u a + b * den 0 1 u u a -/ simp [den]
lemma Ben (p) (u : Cf n → ℝ) : (molecule n p nuclei).energy u=BF 1 0 u u := by
  simp only [Particles.energy,potE]; /-> ⊢ ∫ (x : Fin n → Space), kinetic (molecule n p nuclei).mass u x + Pot x * u x ^ 2 = BF 1 0 u u -/ simp [BF,den,kinetic,molecule,pow_two,sum_div]
lemma Tf.pm (h : Tf u) (i j) : Tf fun x : Cf (n+1) => u (x ∘ Equiv.swap i j) := by
  obtain ⟨R,H⟩ := h.bd
  --> R : ℝ;  H : ∀ (x : Cf (n + 1)), R < ‖x‖ → u x = 0
  refine ⟨h.s.comp (contDiff_pi.2 fun l => by simp only [Function.comp]; fun_prop),cpt R fun x a => H _ (a.trans_le ((pi_norm_le_iff_of_nonneg (norm_nonneg _)).2 fun l => ?_))⟩
  --> x : Cf (n + 1);  a : R < ‖x‖;  l : Fin (n + 1)  ⊢ ‖x l‖ ≤ ‖x ∘ ⇑(Equiv.swap i j)‖
  simpa using norm_le_pi_norm (x ∘ Equiv.swap i j) (Equiv.swap i j l)
lemma Bpm (h : Tf u) (g : Tf v) (i j) : BF a b (fun x => u (x ∘ Equiv.swap i j)) (fun x => v (x ∘ Equiv.swap i j))=BF a b u v := by
  have d {u : Cf (n+1) → ℝ} (h : Tf u) (x l k) : fderiv ℝ (fun x : Cf (n+1) => u (x ∘ Equiv.swap i j)) x (ee (Equiv.swap i j l) k)=fderiv ℝ u (x ∘ Equiv.swap i j) (ee l k) :=
    Dcongr (h.pm i j).d h.d fun t => congrArg u (funext fun m => by simp [Pi.single_apply])
  generalize Equiv.swap i j=σ at *
  --> σ : Equiv.Perm (Fin (n + 1))
  --> d : ∀ {u : Cf (n + 1) → ℝ}, Tf u → ∀ (x : Cf (n + 1)) (l : Fin (n + 1)) (k : Fin 3), (fderiv ℝ (fun x => u (x ∘ ⇑σ)) x) (ee (σ l) k) = (fderiv ℝ u (x ∘ ⇑σ)) (ee l k)
  --> ⊢ (BF a b (fun x => u (x ∘ ⇑σ)) fun x => v (x ∘ ⇑σ)) = BF a b u v
  have p (x : Cf (n+1)) : Pot (x ∘ σ)=Pot x := by
    unfold Pot; congr 2
    --> ⊢ (∑ i, ∑ j, 1 / ‖(x ∘ ⇑σ) i - (x ∘ ⇑σ) j‖) / 2 = (∑ i, ∑ j, 1 / ‖x i - x j‖) / 2
    · congr 1; /-> ⊢ ∑ i, ∑ j, 1 / ‖(x ∘ ⇑σ) i - (x ∘ ⇑σ) j‖ = ∑ i, ∑ j, 1 / ‖x i - x j‖ -/ exact Fintype.sum_equiv σ _ _ fun i => Fintype.sum_equiv σ _ _ fun j => rfl
    --> ⊢ ∑ i, Vn ((x ∘ ⇑σ) i) = ∑ i, Vn (x i)
    · exact Fintype.sum_equiv σ _ _ fun j => rfl
  refine Eq.trans ?_ ((volume_measurePreserving_piCongrLeft (fun _ => Space) σ).symm.integral_comp' (den a b u v))
  --> ⊢ … = ∫ (x : Fin (n + 1) → Space), den a b u v ((MeasurableEquiv.piCongrLeft (fun x => Space) σ).symm x)
  refine integral_congr_ae (.of_forall fun x => ?_)
  --> x : Cf (n + 1)  ⊢ den a b (fun x => u (x ∘ ⇑σ)) (fun x => v (x ∘ ⇑σ)) x = (fun x => …) x
  change _=den a b u v (x ∘ σ)
  --> ⊢ den a b (fun x => u (x ∘ ⇑σ)) (fun x => v (x ∘ ⇑σ)) x = den a b u v (x ∘ ⇑σ)
  unfold den; rw [p]; beta_reduce; rw [←Equiv.sum_comp σ]; /-> ⊢ a * ((∑ i, ∑ k, (fderiv ℝ (fun x => u (x ∘ ⇑σ)) x) (ee (σ i) k) * (fderiv ℝ (fun x => v (x ∘ ⇑σ)) x) (ee (σ i) k)) / 2 + Pot x * (u (x ∘ ⇑σ) * v (x ∘ ⇑σ))) + b * (u (x ∘ ⇑σ) * v (x ∘ ⇑σ)) = a * ((∑ i, ∑ k, (fderiv ℝ u (x ∘ ⇑σ)) (ee i k) * (fderiv ℝ v (x ∘ ⇑σ)) (ee i k)) / 2 + Pot x * (u (x ∘ ⇑σ) * v (x ∘ ⇑σ))) + b * (u (x ∘ ⇑σ) * v (x ∘ ⇑σ)) -/ simp only [d h,d g]
lemma Tf.L (h : Tf u) (s k) : Tf (LL s k u) := h.add ((Tf.sum s fun j => h.pm k j).cm _)
lemma BL0 (h : Tf u) (g : Tf v) : BF a b u (LL s k v)=BF a b u v-∑ j ∈ s, BF a b u (fun x => v (x ∘ Equiv.swap k j)) := by
  have T := Tf.sum s fun j => g.pm k j
  --> T : Tf fun x => ∑ i ∈ s, v (x ∘ ⇑(Equiv.swap k i))
  unfold LL; rw [Badd h g (T.cm _),Bcm T,Bsum h (g.pm k)]; /-> ⊢ (BF a b u v + -1 * ∑ i ∈ s, BF a b u fun x => v (x ∘ ⇑(Equiv.swap k i))) = … -/ ring
lemma Bodd (h : Tf u) (g : Tf v) {i j} (A : ∀ x, u (x ∘ Equiv.swap i j)= -u x) : BF a b u (fun x => v (x ∘ Equiv.swap i j))= -BF a b u v := by
  rw [←Bpm h g i j]; simp only [A,←neg_one_mul (u _)]; rw [Bsym (fun x => -1*u x),Bcm h,Bsym]; /-> ⊢ BF a b (fun x => v (x ∘ ⇑(Equiv.swap i j))) u = -(-1 * BF a b (fun x => v (x ∘ ⇑(Equiv.swap i j))) u) -/ ring
lemma BL (h : Tf u) (g : Tf v) (hk : k∉s) (A : Anti (insert k s) u) (a b) : BF a b u (LL s k v)=(s.card+1)*BF a b u v := by
  rw [BL0 h g,sum_congr rfl fun j hj => Bodd h g (A k (by simp) j (by simp [hj]) (by grind))]; simp; /-> ⊢ BF a b u v + ↑(#s) * BF a b u v = (↑(#s) + 1) * BF a b u v -/ ring
lemma conj (A : Anti s u) (hk : k∉s) {i j} (hi : i∈s) (hj : j∈s) (ne : i≠j) (l) (x : Cf (n+1)) : u ((x ∘ Equiv.swap i j) ∘ Equiv.swap k l)= -u (x ∘ Equiv.swap k (Equiv.swap i j l)) := by
  rw [←A i hi j hj ne]; refine congrArg u (funext fun m => congrArg x ?_); clear A; /-> m : Fin (n + 1)  ⊢ (Equiv.swap i j) ((Equiv.swap k l) m) = (Equiv.swap k ((Equiv.swap i j) l)) ((Equiv.swap i j) m) -/ grind
lemma Lkeep (A : Anti t u) (hk : k∉t) (H : t=s ∨ ∀ i ∈ t, i∉s) : Anti t (LL s k u) := by
  intro i hi j hj ne x
  --> i : Fin (n + 1);  hi : i ∈ t;  j : Fin (n + 1);  hj : j ∈ t;  ne : i ≠ j;  x : Fin (n + 1) → Space
  --> ⊢ LL s k u (x ∘ ⇑(Equiv.swap i j)) = -LL s k u x
  simp only [LL,A i hi j hj ne,conj A hk hi hj ne,sum_neg_distrib]
  --> ⊢ -u x + -1 * -∑ x_1 ∈ s, u (x ∘ ⇑(Equiv.swap k ((Equiv.swap i j) x_1))) = -(u x + -1 * ∑ j ∈ s, u (x ∘ ⇑(Equiv.swap k j)))
  rw [sum_equiv (Equiv.swap i j) (t:=s) (g:=fun l => u (x ∘ Equiv.swap k l)) (by clear A; grind) (fun _ _ => rfl)]; /-> ⊢ -u x + -1 * -∑ i ∈ s, u (x ∘ ⇑(Equiv.swap k i)) = -(u x + -1 * ∑ j ∈ s, u (x ∘ ⇑(Equiv.swap k j))) -/ ring
lemma Lanti (A : Anti s u) (hk : k∉s) : Anti (insert k s) (LL s k u) := by
  have K j (hj : j∈s) x : LL s k u (x ∘ Equiv.swap k j)= -LL s k u x := by
    have e : (x ∘ Equiv.swap k j) ∘ Equiv.swap k j=x := by funext m; /-> m : Fin (n + 1)  ⊢ ((x ∘ ⇑(Equiv.swap k j)) ∘ ⇑(Equiv.swap k j)) m = x m -/ simp
    have f : ∀ l ∈ s.erase j, u ((x ∘ Equiv.swap k j) ∘ Equiv.swap k l)= -u (x ∘ Equiv.swap k l) := fun l hl => by
      --> l : Fin (n + 1);  hl : l ∈ s.erase j
      --> ⊢ u ((x ∘ ⇑(Equiv.swap k j)) ∘ ⇑(Equiv.swap k l)) = -u (x ∘ ⇑(Equiv.swap k l))
      rw [mem_erase] at hl
      --> hl : l ≠ j ∧ l ∈ s
      rw [←A l hl.2 j hj hl.1]; refine congrArg u (funext fun m => congrArg x ?_); clear A e; /-> m : Fin (n + 1)  ⊢ (Equiv.swap k j) ((Equiv.swap k l) m) = (Equiv.swap k l) ((Equiv.swap l j) m) -/ grind
    simp only [LL,←add_sum_erase s _ hj]; rw [e,sum_congr rfl f,sum_neg_distrib]; /-> ⊢ u (x ∘ ⇑(Equiv.swap k j)) + -1 * (u x + -∑ x_1 ∈ s.erase j, u (x ∘ ⇑(Equiv.swap k x_1))) = -(u x + -1 * (u (x ∘ ⇑(Equiv.swap k j)) + ∑ j ∈ s.erase j, u (x ∘ ⇑(Equiv.swap k j)))) -/ ring
  intro i hi j hj ne x
  --> i : Fin (n + 1);  hi : i ∈ insert k s;  j : Fin (n + 1);  hj : j ∈ insert k s;  ne : i ≠ j
  --> x : Fin (n + 1) → Space  ⊢ LL s k u (x ∘ ⇑(Equiv.swap i j)) = -LL s k u x
  rcases mem_insert.1 hi with a|a <;> rcases mem_insert.1 hj with b|b
  --> a : i = k;  b : j = k
  · exact (ne (a.trans b.symm)).elim
  --> a : i = k;  b : j ∈ s
  · rw [a,K j b]
  --> a : i ∈ s;  b : j = k
  · rw [b,Equiv.swap_comm,K i a]
  --> a : i ∈ s;  b : j ∈ s
  · exact Lkeep A hk (.inl rfl) i a j b ne x
lemma Bsame (h : Tf u) (A : Anti s u) (hk : k∉s) {i j} (hi : i∈s) (hj : j∈s) : BF a b u (fun x => u (x ∘ Equiv.swap k i))=BF a b u (fun x => u (x ∘ Equiv.swap k j)) := by
  by_cases ne : i=j
  --> ne : i = j
  · rw [ne]
  --> ne : ¬i = j
  have := Bodd (a:=a) (b:=b) h (h.pm k i) (A i hi j hj ne)
  --> this : (BF a b u fun x => u ((x ∘ ⇑(Equiv.swap i j)) ∘ ⇑(Equiv.swap k i))) = -BF a b u fun x => u (x ∘ ⇑(Equiv.swap k i))
  simp only [conj A hk hi hj ne,Equiv.swap_apply_left,←neg_one_mul (u _)] at this
  --> this : (BF a b u fun x => -1 * u (x ∘ ⇑(Equiv.swap k j))) = -BF a b u fun x => u (x ∘ ⇑(Equiv.swap k i))
  rw [Bcm (h.pm k j)] at this; /-> this : (-1 * BF a b u fun x => u (x ∘ ⇑(Equiv.swap k j))) = -BF a b u fun x => u (x ∘ ⇑(Equiv.swap k i)) -/ linarith
lemma Bq (h : Tf u) (g : Tf v) (c : ℝ) : BF a b (fun x => u x+c*v x) (fun x => u x+c*v x)=BF a b u u+2*c*BF a b u v+c^2*BF a b v v := by
  rw [Badd (h.add (g.cm c)) h (g.cm c),Bcm g,Bsym _ u,Bsym _ v,Badd h h (g.cm c),Badd g h (g.cm c),Bcm g,Bcm g,Bsym v u]; /-> ⊢ BF a b u u + c * BF a b u v + c * (BF a b u v + c * BF a b v v) = … -/ ring
lemma Anti.mono (A : Anti s u) (h : t⊆s) : Anti t u := fun i hi j hj => A i (h hi) j (h hj)
def up (n p : ℕ) : Finset (Fin n) := {i | i.1<p}
lemma pauli {p} : Pauli p u ↔ Anti (up _ p) u ∧ Anti (up _ p)ᶜ u := by
  simp only [Pauli,Anti,up,mem_compl,mem_filter,mem_univ,true_and]
  --> ⊢ (∀ (i j : Fin (n + 1)), i ≠ j → (↑i < p ↔ ↑j < p) → ∀ (x : Fin (n + 1) → Space), u (x ∘ ⇑(Equiv.swap i j)) = -u x) ↔ (∀ (i : Fin (n + 1)), ↑i < p → ∀ (j : Fin (n + 1)), ↑j < p → i ≠ j → ∀ (x : Fin (n + 1) → Space), u (x ∘ ⇑(Equiv.swap i j)) = -u x) ∧ ∀ (i : Fin (n + 1)), ¬↑i < p → ∀ (j : Fin (n + 1)), ¬↑j < p → i ≠ j → ∀ (x : Fin (n + 1) → Space), u (x ∘ ⇑(Equiv.swap i j)) = -u x
  refine ⟨fun h => ⟨fun i a j b c => h i j c (by tauto),fun i a j b c => h i j c (by tauto)⟩,fun h i j c e => ?_⟩
  --> h : (∀ (i : Fin (n + 1)), ↑i < p → ∀ (j : Fin (n + 1)), ↑j < p → i ≠ j → ∀ (x : Fin (n + 1) → Space), u (x ∘ ⇑(Equiv.swap i j)) = -u x) ∧ ∀ (i : Fin (n + 1)), ¬↑i < p → ∀ (j : Fin (n + 1)), ¬↑j < p → i ≠ j → ∀ (x : Fin (n + 1) → Space), u (x ∘ ⇑(Equiv.swap i j)) = -u x
  --> i j : Fin (n + 1);  c : i ≠ j;  e : ↑i < p ↔ ↑j < p
  by_cases a : i.1<p
  --> a : ↑i < p
  exacts [h.1 i a j (e.1 a) c,h.2 i a j (e.not.1 a) c]
def Gi (i : Fin n) (u : Cf n → ℝ) (x : Cf n) := ∑ k, fderiv ℝ u x (ee i k)^2
lemma Tf.gi (h : Tf u) (i) : Tf (Gi i u) := Tf.sum _ fun _ => (h.D _).sq
lemma Gi1 (h : Tf u) (i y r) : Gi i u (ins i y r)=Gr (fun y => u (ins i y r)) y :=
  sum_congr rfl fun k _ => congrArg (·^2) (Dcongr h.d (h.s1 i r).d fun t => congrArg u (cext i (by simp) (by simp)))
lemma Gi2 (h : Tf u) (i : Fin (n+1)) (j y r) : Gi (i.succAbove j) u (ins i y r)=Gi j (fun r => u (ins i y r)) r :=
  sum_congr rfl fun k _ => congrArg (·^2) (Dcongr h.d (h.s2 i y).d fun t => congrArg u (cext i (by simp) (by simp [Pi.single_apply])))
lemma denE (u : Cf n → ℝ) (x) : den 1 b u u x=(∑ i, Gi i u x)/2+(Pot x+b)*u x^2 := by simp only [den,Gi,pow_two]; /-> ⊢ 1 * ((∑ i, ∑ k, (fderiv ℝ u x) (ee i k) * (fderiv ℝ u x) (ee i k)) / 2 + Pot x * (u x * u x)) + b * (u x * u x) = (∑ i, ∑ x_1, (fderiv ℝ u x) (ee i x_1) * (fderiv ℝ u x) (ee i x_1)) / 2 + (Pot x + b) * (u x * u x) -/ ring
def one (W : Space → ℝ) (i) (u : Cf n → ℝ) (x : Cf n) := Gi i u x/2-Vn (x i)*u x^2+W (x i)*u x^2
lemma oneI {W} (c : Continuous W) (h : Tf u) (i) : Integrable (one W i u) := (((h.gi i).i.div_const _).sub (VI h.sq i)).add (h.sq.im (by fun_prop))
lemma denS (h : Tf u) (i y r) : den 1 b u u (ins i y r)=den 1 b (fun r => u (ins i y r)) (fun r => u (ins i y r)) r+Gi i u (ins i y r)/2+(∑ j, 1/‖y-r j‖-Vn y)*u (ins i y r)^2 := by
  simp only [denE,Pot,Fin.sum_univ_succAbove _ i,ins1,ins2,Gi2 h,sum_add_distrib,sub_self,norm_zero,norm_sub_rev _ y]; ring
lemma semi (n) : ∃ C, ∀ u : Cf (n+1) → ℝ, Tf u → 0≤BF 1 C u u := by
  refine ⟨(n+1)*1600000-nuclearRepulsion nuclei,fun u h => ?_⟩
  --> u : Cf (n + 1) → ℝ;  h : Tf u  ⊢ 0 ≤ BF 1 ((↑n + 1) * 1600000 - nuclearRepulsion nuclei) u u
  have I := oneI (continuous_const (y:=1600000)) h
  --> I : ∀ (i : Fin (n + 1)), Integrable (one (fun x => 1600000) i u) volume
  have : 0≤∑ i, ∫ x, one (fun _ => 1600000) i u x := sum_nonneg fun i _ => by
    --> i : Fin (n + 1);  x✝ : i ∈ univ  ⊢ 0 ≤ ∫ (x : Cf (n + 1)), one (fun x => 1600000) i u x
    rw [fub1 i (I i)]; refine integral_nonneg fun r => ?_
    --> r : Cf n  ⊢ 0 r ≤ ∫ (y : Space), one (fun x => 1600000) i u (ins i y r)
    simp only [one,Gi1 h,ins1]
    --> ⊢ 0 r ≤ ∫ (y : Space), Gr (fun y => u (ins i y r)) y / 2 - Vn y * u (ins i y r) ^ 2 + 1600000 * u (ins i y r) ^ 2
    refine le_trans (integral_nonneg fun y => ?_) (uncap (h.s1 i r) continuous_const)
    --> y : Space  ⊢ 0 y ≤ 0.49984 * Gr (fun y => u (ins i y r)) y + (1600000 - Vc y) * u (ins i y r) ^ 2
    have : Vc y≤16*100000 := by rw [←Zsum,sum_mul]; /-> ⊢ Vc y ≤ ∑ i, nuclei[↑i].1 * 100000 -/ exact sum_le_sum fun a _ => mul_le_mul_of_nonneg_left (cap1 _) (Zpos a)
    have : 0≤1600000-Vc y := by linarith
    simp only [Gr,Pi.zero_apply]; /-> ⊢ 0 ≤ 0.49984 * ∑ k, (fderiv ℝ (fun y => u (ins i y r)) y) (ek k) ^ 2 + (1600000 - Vc y) * u (ins i y r) ^ 2 -/ positivity
  --> this : 0 ≤ ∑ i, ∫ (x : Cf (n + 1)), one (fun x => 1600000) i u x
  rw [←integral_finset_sum _ fun i _ => I i] at this
  --> this : 0 ≤ ∫ (a : Cf (n + 1)), ∑ i, one (fun x => 1600000) i u a
  refine this.trans (integral_mono (integrable_finset_sum _ fun i _ => I i) (denI h h) fun x => ?_)
  --> x : Cf (n + 1)
  --> ⊢ ∑ i, one (fun x => 1600000) i u x ≤ den 1 ((↑n + 1) * 1600000 - nuclearRepulsion nuclei) u u x
  have : 0≤(∑ i, ∑ j, 1/‖x i-x j‖)*u x^2 := by positivity
  simp only [denE,one,Pot,sum_add_distrib,sum_sub_distrib,←sum_mul,←sum_div,sum_const,card_univ,Fintype.card_fin,nsmul_eq_mul]; push_cast; /-> ⊢ (∑ i, Gi i u x) / 2 - (∑ i, Vn (x i)) * u x ^ 2 + (↑n + 1) * 1600000 * u x ^ 2 ≤ (∑ i, Gi i u x) / 2 + ((∑ i, ∑ j, 1 / ‖x i - x j‖) / 2 - ∑ i, Vn (x i) + nuclearRepulsion nuclei + …) * u x ^ 2 -/ linarith
def GE (n p : ℕ) := (molecule n p nuclei).groundEnergy
lemma nrm {p} (h : Tf u) (P : Pauli p u) (z : 0<BF 0 1 u u) : ∃ v, (molecule (n+1) p nuclei).IsState v ∧ BF 1 0 v v=BF 1 0 u u/BF 0 1 u u := by
  refine ⟨fun x => (√(BF 0 1 u u))⁻¹*u x,⟨(h.cm _).s,(h.cm _).k,fun i j a b x => by simp [P i j a b x],?_⟩,?_⟩
  --> ⊢ ∫ (x : Fin (n + 1) → Space), (fun x => (√(BF 0 1 u u))⁻¹ * u x) x ^ 2 = 1
  · rw [←Bn,Bcc h,inv_pow,Real.sq_sqrt z.le]; /-> ⊢ (BF 0 1 u u)⁻¹ * BF 0 1 u u = 1 -/ field_simp
  --> ⊢ (BF 1 0 (fun x => (√(BF 0 1 u u))⁻¹ * u x) fun x => (√(BF 0 1 u u))⁻¹ * u x) = BF 1 0 u u / BF 0 1 u u
  · rw [Bcc h,inv_pow,Real.sq_sqrt z.le]; /-> ⊢ (BF 0 1 u u)⁻¹ * BF 1 0 u u = BF 1 0 u u / BF 0 1 u u -/ ring
lemma vari {p} (h : Tf u) (P : Pauli p u) : 0≤BF 1 (-GE (n+1) p) u u := by
  rcases (Bn0 u).eq_or_lt with z|z
  --> z : 0 = BF 0 1 u u
  · rw [Bn,eq_comm,integral_eq_zero_iff_of_nonneg (fun x => sq_nonneg _) h.sq.i,h.sq.c.ae_eq_iff_eq _ continuous_zero] at z
    --> z : (fun x => u x ^ 2) = 0
    have : u=fun _ => 0 := funext fun x => by simpa using congrFun z x
    --> this : u = fun x => 0
    simp [this,BF,den]
  --> z : 0 < BF 0 1 u u
  obtain ⟨v,S,e⟩ := nrm h P z
  --> v : (Fin (n + 1) → Space) → ℝ;  S : (molecule (n + 1) p nuclei).IsState v
  --> e : BF 1 0 v v = BF 1 0 u u / BF 0 1 u u
  obtain ⟨C,H⟩ := semi n
  --> C : ℝ;  H : ∀ (u : Cf (n + 1) → ℝ), Tf u → 0 ≤ BF 1 C u u
  have : GE (n+1) p≤BF 1 0 v v := csInf_le ⟨-C,by
    --> ⊢ -C ∈ lowerBounds ((molecule (n + 1) p nuclei).energy '' {ψ | (molecule (n + 1) p nuclei).IsState ψ})
    rintro _ ⟨w,⟨a,b,_,d⟩,rfl⟩
    --> w : (Fin (n + 1) → Space) → ℝ;  a : ContDiff ℝ (↑⊤) w;  b : HasCompactSupport w
    --> left✝ : (molecule (n + 1) p nuclei).Allowed w;  d : ∫ (x : Fin (n + 1) → Space), w x ^ 2 = 1
    --> ⊢ -C ≤ (molecule (n + 1) p nuclei).energy w
    have := H w ⟨a,b⟩
    --> this : 0 ≤ BF 1 C w w
    rw [Bsp ⟨a,b⟩,Bn,d] at this; rw [Ben]; linarith⟩ ⟨v,S,Ben ..⟩
  rw [e,le_div_iff₀ z] at this; rw [Bsp h]; /-> this : GE (n + 1) p * BF 0 1 u u ≤ BF 1 0 u u  ⊢ 0 ≤ BF 1 0 u u + -GE (n + 1) p * BF 0 1 u u -/ linarith
end
def Ex (n p : ℕ) := ∃ u, (molecule n p nuclei).IsState u
lemma leGE {p c} (e : Ex n p) (H : ∀ u : Cf n → ℝ, Tf u → Pauli p u → BF 0 1 u u=1 → c≤BF 1 0 u u) : c≤GE n p := by
  refine le_csInf (Set.Nonempty.image _ e) ?_
  --> ⊢ ∀ b ∈ (molecule n p nuclei).energy '' {ψ | (molecule n p nuclei).IsState ψ}, c ≤ b
  rintro _ ⟨w,⟨a,b,c,d⟩,rfl⟩; rw [Ben]; /-> H : ∀ (u : Cf n → ℝ), Tf u → Pauli p u → BF 0 1 u u = 1 → c✝ ≤ BF 1 0 u u;  w : (Fin n → Space) → ℝ;  a : ContDiff ℝ (↑⊤) w;  b : HasCompactSupport w;  c : (molecule n p nuclei).Allowed w;  d : ∫ (x : Fin n → Space), w x ^ 2 = 1  ⊢ c✝ ≤ BF 1 0 w w -/ exact H w ⟨a,b⟩ c (by rwa [Bn])
lemma Tf.pos {E : Type} [NormedAddCommGroup E] [NormedSpace ℝ E] [MeasureSpace E] [BorelSpace E] [IsFiniteMeasureOnCompacts (volume : Measure E)] [(volume : Measure E).IsOpenPosMeasure] {u : E → ℝ} (h : Tf u) (x) (z : u x≠0) : 0<∫ x, u x^2 :=
  h.sq.c.integral_pos_of_hasCompactSupport_nonneg_nonzero h.sq.k (fun _ => sq_nonneg _) (pow_ne_zero 2 z)
lemma bump : ∃ g : Space → ℝ, Tf g ∧ g 0=1 ∧ ∀ x, 1≤‖x‖ → g x=0 := by
  let b : ContDiffBump (0:Space) := ⟨1/2,1,by norm_num,by norm_num⟩
  exact ⟨b,⟨b.contDiff,b.hasCompactSupport⟩,b.one_of_mem_closedBall (by simp [b]),fun x h => b.zero_of_le_dist (by simpa [b])⟩
lemma exi (n p) : Ex (n+1) p := by
  obtain ⟨g,T,g0,g1⟩ := bump
  --> g : Space → ℝ;  T : Tf g;  g0 : g 0 = 1;  g1 : ∀ (x : Space), 1 ≤ ‖x‖ → g x = 0
  let c : Cf (n+1) := fun i => (i.1:ℝ)•ek 0
  let M (x : Cf (n+1)) := Matrix.of fun i j => g (x i-c j)
  have h : Tf fun x => (M x).det := by
    refine ⟨?_,cpt (‖c‖+1) fun x hx => ?_⟩
    --> ⊢ ContDiff ℝ ↑⊤ fun x => (M x).det
    · have := T.s; simp only [Matrix.det_apply',M,Matrix.of_apply]; /-> this : ContDiff ℝ (↑⊤) g  ⊢ ContDiff ℝ ↑⊤ fun x => ∑ σ, ↑↑(Equiv.Perm.sign σ) * ∏ i, g (x (σ i) - c i) -/ fun_prop
    --> x : Cf (n + 1);  hx : ‖c‖ + 1 < ‖x‖  ⊢ (M x).det = 0
    rw [←not_le,pi_norm_le_iff_of_nonneg (by positivity),not_forall] at hx
    --> hx : ∃ x_1, ¬‖x x_1‖ ≤ ‖c‖ + 1
    obtain ⟨i,hi⟩ := hx
    --> i : Fin (n + 1);  hi : ¬‖x i‖ ≤ ‖c‖ + 1
    exact Matrix.det_eq_zero_of_row_eq_zero i fun j => g1 _ (by linarith [norm_le_pi_norm c j,norm_sub_norm_le (x i) (c j)])
  have e : M c=1 := by
    ext i j; by_cases a : i=j
    --> i j : Fin (n + 1);  a : i = j  ⊢ M c i j = 1 i j
    · subst a; rw [Matrix.one_apply_eq]; /-> ⊢ M c i i = 1 -/ simp [M,g0]
    --> i j : Fin (n + 1);  a : ¬i = j  ⊢ M c i j = 1 i j
    rw [Matrix.one_apply_ne a]; apply g1; simp [c,←sub_smul,norm_smul]
    --> ⊢ 1 ≤ |↑↑i - ↑↑j|
    exact_mod_cast Int.one_le_abs (z:=(i.1:ℤ)-j.1) (by omega)
  refine (nrm h (p:=p) (fun i j a _ x => ?_) (by rw [Bn]; exact h.pos c (by simp [e]))).imp fun _ h => h.1
  --> i j : Fin (n + 1);  a : i ≠ j;  x✝ : ↑i < p ↔ ↑j < p;  x : Fin (n + 1) → Space
  --> ⊢ (M (x ∘ ⇑(Equiv.swap i j))).det = -(M x).det
  exact (Matrix.det_permute (Equiv.swap i j) (M x)).trans (by simp [a])
lemma spin : GE 16 8≤GE 16 9 := …  -- left out, as it's proved elsewhere
end Z
end
noncomputable section
open MeasureTheory Finset
namespace Z
lemma far (R : ℝ) {e : ℝ} (he : 0<e) : ∃ g : Space → ℝ, Tf g ∧ 0<∫ x, g x^2 ∧ ∫ x, Gr g x≤e*∫ x, g x^2 ∧ ∀ x, ‖x‖≤R → g x=0 := by
  obtain ⟨g,T,g0,g1⟩ := bump
  --> g : Space → ℝ;  T : Tf g;  g0 : g 0 = 1;  g1 : ∀ (x : Space), 1 ≤ ‖x‖ → g x = 0
  have p := T.pos 0 (by simp [g0])
  --> p : 0 < ∫ (x : Space), g x ^ 2
  obtain ⟨s,hs,l⟩ := exists_pos_mul_lt (mul_pos he p) (∫ x, Gr g x)
  --> s : ℝ;  hs : 0 < s;  l : (∫ (x : Space), Gr g x) * s < e * ∫ (x : Space), g x ^ 2
  obtain ⟨t,ht,rfl⟩ : ∃ t : ℝ, 0<t ∧ t^2=s := ⟨√s,by positivity,Real.sq_sqrt hs.le⟩
  obtain ⟨c,hc⟩ := NormedSpace.exists_lt_norm ℝ Space (t*R+1)
  --> c : Space;  hc : t * R + 1 < ‖c‖
  have U : Tf fun x : Space => g (t•x+c) := ⟨T.s.comp (by fun_prop),(T.k.comp_homeomorph (Homeomorph.addRight c)).comp_smul ht.ne'⟩
  have I (F : Space → ℝ) : ∫ x, F (t•x+c)=(t^3)⁻¹*∫ x, F x := by
    rw [Measure.integral_comp_smul_of_nonneg volume (fun x => F (x+c)) t (hR:=ht.le),integral_add_right_eq_self]; /-> ⊢ (t ^ Module.finrank ℝ Space)⁻¹ • ∫ (x : Space), F x = (t ^ 3)⁻¹ * ∫ (x : Space), F x -/ simp
  have G x : Gr (fun x => g (t•x+c)) x=t^2*Gr g (t•x+c) := by
    simp only [Gr,mul_sum]; refine sum_congr rfl fun k _ => ?_
    --> k : Fin 3;  x✝ : k ∈ univ
    --> ⊢ (fderiv ℝ (fun x => g (t • x + c)) x) (ek k) ^ 2 = t ^ 2 * (fderiv ℝ g (t • x + c)) (ek k) ^ 2
    rw [Dcongr U.d T.d (y:=t•x+c) (d:=t•ek k) fun s => congrArg g (by module)]; /-> ⊢ (fderiv ℝ g (t • x + c)) (t • ek k) ^ 2 = t ^ 2 * (fderiv ℝ g (t • x + c)) (ek k) ^ 2 -/ simp [mul_pow]
  refine ⟨_,U,?_,?_,fun x hx => g1 _ ?_⟩
  --> ⊢ 0 < ∫ (x : Space), g (t • x + c) ^ 2
  · rw [I (g ·^2)]; /-> ⊢ 0 < (t ^ 3)⁻¹ * ∫ (x : Space), g x ^ 2 -/ positivity
  --> ⊢ ∫ (x : Space), Gr (fun x => g (t • x + c)) x ≤ e * ∫ (x : Space), g (t • x + c) ^ 2
  · simp only [G]; rw [I (g ·^2),integral_const_mul,I]; field_simp; /-> ⊢ t ^ 2 * ∫ (x : Space), Gr g x ≤ e * ∫ (x : Space), g x ^ 2 -/ linarith
  --> x : Space;  hx : ‖x‖ ≤ R  ⊢ 1 ≤ ‖t • x + c‖
  · have := norm_sub_le (t•x+c) (t•x)
    --> this : ‖t • x + c - t • x‖ ≤ ‖t • x + c‖ + ‖t • x‖
    simp [norm_smul,abs_of_pos ht] at this; /-> this : ‖c‖ ≤ ‖t • x + c‖ + t * ‖x‖ -/ nlinarith
lemma lower : GE 17 9≤GE 16 8 := …  -- left out, as it's proved elsewhere
lemma rest {u : Cf 17 → ℝ} (h : Tf u) (P : Pauli 9 u) (i y) : 0≤BF 1 (-GE 16 8) (fun r => u (ins i y r)) (fun r => u (ins i y r)) := by
  have K p (c : ∀ j : Fin 16, (i.succAbove j).1<9 ↔ j.1<p) : Pauli p fun r => u (ins i y r) := by
    intro j k a b r
    --> j k : Fin 16;  a : j ≠ k;  b : ↑j < p ↔ ↑k < p;  r : Fin 16 → Space
    --> ⊢ (fun r => u (ins i y r)) (r ∘ ⇑(Equiv.swap j k)) = -(fun r => u (ins i y r)) r
    beta_reduce
    --> ⊢ u (ins i y (r ∘ ⇑(Equiv.swap j k))) = -u (ins i y r)
    rw [←P (i.succAbove j) (i.succAbove k) (by simpa) (by rwa [c,c])]
    --> ⊢ u (ins i y (r ∘ ⇑(Equiv.swap j k))) = u (ins i y r ∘ ⇑(Equiv.swap (i.succAbove j) (i.succAbove k)))
    refine congrArg u (cext i (by simp [Equiv.swap_apply_def]) fun l => ?_)
    --> l : Fin 16  ⊢ ins i y (r ∘ ⇑(Equiv.swap j k)) (i.succAbove l) = … (i.succAbove l)
    simp [(Fin.succAbove_right_injective (p:=i)).swap_apply]
  have T := h.s2 i y
  --> T : Tf fun r => u (ins i y r)
  rcases (by decide : ∀ i : Fin 17, (∀ j : Fin 16, (i.succAbove j).1<9 ↔ j.1<8) ∨ ∀ j : Fin 16, (i.succAbove j).1<9 ↔ j.1<9) i with c|c
  --> c : ∀ (j : Fin 16), ↑(i.succAbove j) < 9 ↔ ↑j < 8
  · exact vari T (K _ c)
  --> c : ∀ (j : Fin 16), ↑(i.succAbove j) < 9 ↔ ↑j < 9
  · refine (vari T (K _ c)).trans ?_
    --> ⊢ (BF 1 (-GE (15 + 1) 9) (fun r => u (ins i y r)) fun r => u (ins i y r)) ≤ …
    rw [Bsp T,Bsp T (-GE 16 8)]; /-> ⊢ ((BF 1 0 (fun r => u (ins i y r)) fun r => u (ins i y r)) + -GE (15 + 1) 9 * BF 0 1 (fun r => u (ins i y r)) fun r => u (ins i y r)) ≤ (BF 1 0 (fun r => u (ins i y r)) fun r => u (ins i y r)) + -GE 16 8 * BF 0 1 (fun r => u (ins i y r)) fun r => u (ins i y r) -/ linarith [mul_le_mul_of_nonneg_right spin (Bn0 fun r => u (ins i y r))]
lemma aeinj {n} : ∀ᵐ x : Cf n, ∀ i j, i≠j → x i≠x j := by
  simp only [ae_all_iff]; intro i j ne
  rw [ae_iff]
  refine measure_mono_null (fun x hx => ?_) (Measure.addHaar_submodule volume (LinearMap.ker ((LinearMap.proj i : Cf n →ₗ[ℝ] Space)-(LinearMap.proj j : Cf n →ₗ[ℝ] Space) : Cf n →ₗ[ℝ] Space)) fun h => ?_)
  · simpa [sub_eq_zero] using hx
  · have := Submodule.eq_top_iff'.1 h (ee i 0)
    simp [ne.symm] at this
lemma ims {n} {f : Space → ℝ} (fs : ContDiff ℝ (⊤:ℕ∞) f) (fp : ∀ x, 0<f x) {v : Cf (n+1) → ℝ} (h : Tf v) (j x) :
    ∑ i, Gi j (fun x => √(f (x i))*v x) x≤Gi j (fun x => √(∑ i, f (x i))*v x) x+Gr f (x j)/(4*f (x j))*v x^2 := by
  simp only [Gi,Gr]; rw [sum_comm,sum_div,sum_mul,←sum_add_distrib]; refine sum_le_sum fun k _ => ?_
  --> k : Fin 3;  x✝ : k ∈ univ
  --> ⊢ ∑ x_1, (fderiv ℝ (fun x => √(f (x x_1)) * v x) x) (ee j k) ^ 2 ≤ (fderiv ℝ (fun x => √(∑ i, f (x i)) * v x) x) (ee j k) ^ 2 + (fderiv ℝ f (x j)) (ek k) ^ 2 / (4 * f (x j)) * v x ^ 2
  have fd := fs.differentiable (by simp)
  --> fd : Differentiable ℝ f
  have K (F : Cf (n+1) → ℝ) (d : Differentiable ℝ F) (p : ∀ x, 0<F x) (e) : fderiv ℝ (fun x => √(F x)*v x) x e^2=F x*fderiv ℝ v x e^2+fderiv ℝ F x e*(v x*fderiv ℝ v x e)+fderiv ℝ F x e^2/(4*F x)*v x^2 := by
    rw [Dmul (d.sqrt fun x => (p x).ne') h.d,fderiv_sqrt (d x) (p x).ne']
    --> ⊢ (√(F x) * (fderiv ℝ v x) e + v x * ((1 / (2 * √(F x))) • fderiv ℝ F x) e) ^ 2 = …
    have a := Real.sq_sqrt (p x).le; have b := Real.sqrt_pos.2 (p x)
    --> a : √(F x) ^ 2 = F x;  b : 0 < √(F x)
    generalize √(F x)=s at *
    --> s : ℝ;  a : s ^ 2 = F x;  b : 0 < s
    --> ⊢ (s * (fderiv ℝ v x) e + v x * ((1 / (2 * s)) • fderiv ℝ F x) e) ^ 2 = …
    rw [←a]; simp; field_simp; /-> ⊢ (s ^ 2 * (fderiv ℝ v x) e * 2 + v x * (fderiv ℝ F x) e) ^ 2 * 4 = 2 ^ 2 * (s ^ 2 * (fderiv ℝ v x) e * (s ^ 2 * (fderiv ℝ v x) e + v x * (fderiv ℝ F x) e) * 4 + v x ^ 2 * (fderiv ℝ F x) e ^ 2) -/ ring
  have D i : fderiv ℝ (fun x : Cf (n+1) => f (x i)) x (ee j k)=if i=j then fderiv ℝ f (x j) (ek k) else 0 := by
    rw [Dcongr (u:=fun x : Cf (n+1) => f (x i)) (x:=x) (e:=ee j k) (by fun_prop) fd (y:=x i) (d:=ee j k i) fun t => rfl]
    --> ⊢ (fderiv ℝ f (x i)) (ee j k i) = if i = j then (fderiv ℝ f (x j)) (ek k) else 0
    by_cases a : i=j <;> simp [a]
  have p (x : Cf (n+1)) : 0<∑ i, f (x i) := sum_pos (fun _ _ => fp _) univ_nonempty
  rw [K _ (by fun_prop) p,fderiv_fun_sum (fun i _ => by fun_prop)]
  --> ⊢ … ≤ (∑ i, f (x i)) * (fderiv ℝ v x) (ee j k) ^ 2 + (∑ i, fderiv ℝ (fun x => f (x i)) x) (ee j k) * (v x * (fderiv ℝ v x) (ee j k)) + (∑ i, fderiv ℝ (fun x => f (x i)) x) (ee j k) ^ 2 / (4 * ∑ i, f (x i)) * v x ^ 2 + …
  simp only [fun i => K (fun x => f (x i)) (by fun_prop) (fun _ => fp _),ContinuousLinearMap.sum_apply,D,sum_add_distrib,←sum_mul]
  --> ⊢ … + (∑ i, if i = j then (fderiv ℝ f (x j)) (ek k) else 0) * (v x * (fderiv ℝ v x) (ee j k)) + (∑ i, (if i = j then (fderiv ℝ f (x j)) (ek k) else 0) ^ 2 / (4 * f (x i))) * v x ^ 2 ≤ (∑ i, f (x i)) * (fderiv ℝ v x) (ee j k) ^ 2 + (∑ i, if i = j then (fderiv ℝ f (x j)) (ek k) else 0) * (v x * (fderiv ℝ v x) (ee j k)) + (∑ i, if i = j then (fderiv ℝ f (x j)) (ek k) else 0) ^ 2 / (4 * ∑ i, f (x i)) * v x ^ 2 + …
  have := p x
  --> this : 0 < ∑ i, f (x i)
  simp [ite_div]; /-> ⊢ 0 ≤ (fderiv ℝ f (x j)) (ek k) ^ 2 / (4 * ∑ i, f (x i)) * v x ^ 2 -/ positivity
lemma upper {ι : Type} (S : Finset ι) (g : ι → Space → ℝ) (f U : Space → ℝ) (I C : ℝ) (fs : ContDiff ℝ (⊤:ℕ∞) f) (fp : ∀ x, 0<f x) (Uc : Continuous U)
    (h1 : ∀ x : Cf 17, (∀ i j, i≠j → x i≠x j) → ∑ i, U (x i)+C≤∑ i, f (x i)*∑ j, 1/‖x i-x j‖)
    (h2 : ∀ u, Tf u → 0≤(∫ x, (0.49984*Gr u x+(I-Gr f x/(8*f x^2)+U x/f x-Vc x)*u x^2))+∑ k ∈ S, (∫ x, g k x*u x)^2)
    (h3 : ∀ k, MemLp (fun x => g k x*√(f x)) 2) (h4 : 2*∑ k ∈ S, ∫ x, (g k x*√(f x))^2≤C) : GE 16 8-I≤GE 17 9 := by
  refine leGE (exi _ _) fun ψ h P N => ?_
  --> ψ : Cf 17 → ℝ;  h : Tf ψ;  P : Pauli 9 ψ;  N : BF 0 1 ψ ψ = 1  ⊢ GE 16 8 - I ≤ BF 1 0 ψ ψ
  have p (x : Cf 17) : 0<∑ i, f (x i) := sum_pos (fun _ _ => fp _) univ_nonempty
  have p' x := (Real.sqrt_pos.2 (p x)).ne'
  --> p' : ∀ (x : Cf 17), √(∑ i, f (x i)) ≠ 0
  obtain ⟨v,hv,Pv,e⟩ : ∃ v : Cf 17 → ℝ, Tf v ∧ Pauli 9 v ∧ ψ=fun x => √(∑ i, f (x i))*v x := by
    refine ⟨fun x => (√(∑ i, f (x i)))⁻¹*ψ x,h.ml ((ContDiff.sqrt (by fun_prop) fun x => (p x).ne').inv p'),fun i j a b x => ?_,by simp [p']⟩
    --> i j : Fin 17;  a : i ≠ j;  b : ↑i < 9 ↔ ↑j < 9;  x : Fin 17 → Space
    --> ⊢ (fun x => (√(∑ i, f (x i)))⁻¹ * ψ x) (x ∘ ⇑(Equiv.swap i j)) = -(fun x => (√(∑ i, f (x i)))⁻¹ * ψ x) x
    simp only [P i j a b,Function.comp_apply]; rw [Equiv.sum_comp (Equiv.swap i j) fun i => f (x i)]; /-> ⊢ (√(∑ i, f (x i)))⁻¹ * -ψ x = -((√(∑ i, f (x i)))⁻¹ * ψ x) -/ ring
  let u (i) (x : Cf 17) := √(f (x i))*v x
  have hu i : Tf (u i) := hv.ml (ContDiff.sqrt (by fun_prop) fun x => (fp _).ne')
  let W x := I-Gr f x/(8*f x^2)+U x/f x
  have Wc : Continuous W := by
    have := fs.continuous; have := fs.continuous_fderiv (by simp)
    --> this✝ : Continuous f;  this : Continuous (fderiv ℝ f)
    simp only [W,Gr]; /-> ⊢ Continuous fun x => I - (∑ k, (fderiv ℝ f x) (ek k) ^ 2) / (8 * f x ^ 2) + U x / f x -/ fun_prop (disch:=intro x; have := fp x; positivity)
  let d i x := den 1 (-GE 16 8) (u i) (u i) x-one (fun _ => 0) i (u i) x-∑ j, 1/‖x i-x j‖*u i x^2
  have dI i : Integrable (d i) := ((denI (hu i) (hu i)).sub (oneI continuous_const (hu i) i)).sub (integrable_finset_sum _ fun j _ => RI (hu i).sq i j)
  have d0 i : 0≤∫ x, d i x := by
    rw [fub2 i (dI i)]; refine integral_nonneg fun y => (rest (hv.cm √(f y)) (fun i j a b x => by simp [Pv i j a b]) i y).trans_eq (integral_congr_ae (.of_forall fun r => ?_))
    --> y : Space;  r : Cf 16
    --> ⊢ den 1 (-GE 16 8) (fun r => √(f y) * v (ins i y r)) (fun r => √(f y) * v (ins i y r)) r = (fun r => d i (ins i y r)) r
    simp only [d]; rw [denS (hu i),←sum_mul,Fin.sum_univ_succAbove _ i]; simp only [one,u,ins1,ins2,sub_self,norm_zero]; /-> ⊢ … = den 1 (-GE 16 8) (fun r => √(f y) * v (ins i y r)) (fun r => √(f y) * v (ins i y r)) r + Gi i (fun x => √(f (x i)) * v x) (ins i y r) / 2 + (∑ j, 1 / ‖y - r j‖ - Vn y) * (√(f y) * v (ins i y r)) ^ 2 - (Gi i (fun x => √(f (x i)) * v x) (ins i y r) / 2 - Vn y * (√(f y) * v (ins i y r)) ^ 2 + 0 * (√(f y) * v (ins i y r)) ^ 2) - (1 / 0 + ∑ j, 1 / ‖y - r j‖) * (√(f y) * v (ins i y r)) ^ 2 -/ ring
  have oI i := oneI Wc (hu i) i
  --> oI : ∀ (i : Fin 17), Integrable (one W i (u i)) volume
  have o0 i : 0≤(∫ x, (d i x+one W i (u i) x))+∑ k ∈ S, ∫ r, pr (fun x => g k x*√(f x)) v i r^2 := by
    have J := fun k (_ : k∈S) => (prL (h3 k) hv i).integrable_sq
    --> J : ∀ k ∈ S, Integrable (fun x => pr (fun x => g k x * √(f x)) v i x ^ 2) volume
    rw [integral_add (dI i) (oI i),add_assoc]; refine add_nonneg (d0 i) ?_
    --> ⊢ 0 ≤ (∫ (a : Cf 17), one W i (u i) a) + ∑ k ∈ S, ∫ (r : Cf 16), pr (fun x => g k x * √(f x)) v i r ^ 2
    rw [fub1 i (oI i),←integral_finset_sum _ J,←integral_add ((insI i).2 (oI i)).integral_prod_right (integrable_finset_sum _ J)]
    --> ⊢ 0 ≤ ∫ (a : Cf 16), (∫ (x : Space), one W i (u i) (ins i (x, a).1 (x, a).2)) + ∑ i_1 ∈ S, pr (fun x => g i_1 x * √(f x)) v i a ^ 2
    refine integral_nonneg fun r => (h2 _ ((hu i).s1 i r)).trans (add_le_add ?_ (by simp [pr,u,mul_assoc]))
    --> r : Cf 16
    --> ⊢ ∫ (x : Space), 0.49984 * Gr (fun y => u i (ins i y r)) x + (I - Gr f x / (8 * f x ^ 2) + U x / f x - Vc x) * u i (ins i x r) ^ 2 ≤ ∫ (x : Space), one W i (u i) (ins i (x, r).1 (x, r).2)
    simp only [one,Gi1 (hu i),ins1]; refine (uncap ((hu i).s1 i r) Wc).trans_eq ?_; congr 1; ext y; /-> y : Space  ⊢ Gr (fun y => u i (ins i y r)) y / 2 - Vn y * u i (ins i y r) ^ 2 + W y * u i (ins i y r) ^ 2 = Gr (fun y => u i (ins i y r)) y / 2 - Vn y * u i (ins i y r) ^ 2 + W (ins i y r i) * u i (ins i y r) ^ 2 -/ rw [ins1]
  have J : ∀ i ∈ univ, Integrable fun x => d i x+one W i (u i) x := fun i _ => (dI i).add (oI i)
  have a := sum_nonneg fun i (_ : i∈univ) => o0 i
  --> a : 0 ≤ ∑ i, ((∫ (x : Cf 17), d i x + one W i (u i) x) + ∑ k ∈ S, ∫ (r : Cf 16), pr (fun x => g k x * √(f x)) v i r ^ 2)
  rw [sum_add_distrib,←integral_finset_sum _ J,sum_comm] at a
  --> a : 0 ≤ ∫ (a : Cf 17), ∑ i, (d i a + one W i (u i) a) ∂volume + ∑ y ∈ S, ∑ x, ∫ (r : Cf 16), pr (fun x => g y x * √(f x)) v x r ^ 2
  have b : ∑ k ∈ S, ∑ i, ∫ r, pr (fun x => g k x*√(f x)) v i r^2≤∫ x, C*v x^2 := by
    rw [integral_const_mul]; refine le_trans ?_ (mul_le_mul_of_nonneg_right h4 (by positivity))
    --> ⊢ … ≤ (2 * ∑ k ∈ S, ∫ (x : Space), (g k x * √(f x)) ^ 2) * ∫ (a : Cf 17), v a ^ 2
    rw [mul_sum,sum_mul]; refine sum_le_sum fun k _ => ?_
    --> k : ι;  x✝ : k ∈ S  ⊢ … ≤ (2 * ∫ (x : Space), (g k x * √(f x)) ^ 2) * ∫ (a : Cf 17), v a ^ 2
    rw [←sum_add_sum_compl (up 17 9)]; /-> ⊢ (∑ i ∈ up 17 9, …) + ∑ i ∈ (up 17 9)ᶜ, ∫ (r : Cf 16), pr (fun x => g k x * √(f x)) v i r ^ 2 ≤ … -/ linarith [bessel (h3 k) hv (pauli.1 Pv).1,bessel (h3 k) hv (pauli.1 Pv).2]
  have c := integral_mono_ae ((integrable_finset_sum _ J).add (hv.sq.i.const_mul C)) (denI (a:=1) (b:=I-GE 16 8) h h) (by
    --> ⊢ ((fun a => ∑ i, (d i a + one W i (u i) a)) + fun x => C * v x ^ 2) ≤ᵐ[volume] den 1 (I - GE 16 8) ψ ψ
    filter_upwards [aeinj] with x hx
    --> x : Cf 17;  hx : ∀ (i j : Fin 17), i ≠ j → x i ≠ x j
    --> ⊢ ((fun a => ∑ i, (d i a + one W i (u i) a)) + fun x => C * v x ^ 2) x ≤ den 1 (I - GE 16 8) ψ ψ x
    have a := sum_le_sum fun j (_ : j∈univ) => ims fs fp hv j x
    --> a : ∑ i, ∑ i_1, Gi i (fun x => √(f (x i_1)) * v x) x ≤ ∑ i, (Gi i (fun x => √(∑ i, f (x i)) * v x) x + Gr f (x i) / (4 * f (x i)) * v x ^ 2)
    rw [sum_comm,sum_add_distrib] at a
    --> a : ∑ y, ∑ x_1, Gi x_1 (fun x => √(f (x y)) * v x) x ≤ ∑ x_1, Gi x_1 (fun x => √(∑ i, f (x i)) * v x) x + ∑ x_1, Gr f (x x_1) / (4 * f (x x_1)) * v x ^ 2
    have b i : d i x+one W i (u i) x=(∑ j, Gi j (u i) x)/2+f (x i)*((Pot x+I-GE 16 8)*v x^2)-(Gr f (x i)/(4*f (x i))*v x^2)/2+(U (x i)-f (x i)*∑ j, 1/‖x i-x j‖)*v x^2 := by
      have := fp (x i)
      --> this : 0 < f (x i)
      simp only [d,one,denE,←sum_mul,u,W,mul_pow,Real.sq_sqrt this.le]; field_simp; ring
    simp only [Pi.add_apply,b]
    --> ⊢ ∑ x_1, ((∑ j, Gi j (u x_1) x) / 2 + f (x x_1) * ((Pot x + I - GE 16 8) * v x ^ 2) - Gr f (x x_1) / (4 * f (x x_1)) * v x ^ 2 / 2 + (U (x x_1) - f (x x_1) * ∑ j, 1 / ‖x x_1 - x j‖) * v x ^ 2) + C * v x ^ 2 ≤ den 1 (I - GE 16 8) ψ ψ x
    simp only [denE,e,sum_add_distrib,sum_sub_distrib,←sum_div,←sum_mul,mul_pow,Real.sq_sqrt (p x).le,u] at a ⊢
    --> a : … ≤ … + (∑ i, Gr f (x i) / (4 * f (x i))) * v x ^ 2
    --> ⊢ (∑ i, ∑ x_1, Gi x_1 (fun x => √(f (x i)) * v x) x) / 2 + (∑ i, f (x i)) * ((Pot x + I - GE 16 8) * v x ^ 2) - (∑ i, Gr f (x i) / (4 * f (x i))) * v x ^ 2 / 2 + (∑ x_1, U (x x_1) - ∑ x_1, f (x x_1) * ∑ j, 1 / ‖x x_1 - x j‖) * v x ^ 2 + C * v x ^ 2 ≤ (∑ i, Gi i (fun x => √(∑ i, f (x i)) * v x) x) / 2 + (Pot x + (I - GE 16 8)) * ((∑ i, f (x i)) * v x ^ 2)
    linarith [mul_le_mul_of_nonneg_right (h1 x hx) (sq_nonneg (v x))])
  --> c : ∫ (x : Cf 17), ((fun a => ∑ i, (d i a + one W i (u i) a)) + fun x => C * v x ^ 2) x ∂volume ≤ ∫ (x : Cf 17), den 1 (I - GE 16 8) ψ ψ x ∂volume
  rw [integral_add' (integrable_finset_sum _ J) (hv.sq.i.const_mul C),←BF,Bsp h,N] at c
  --> c : ∫ (a : Cf 17), ∑ i, (d i a + one W i (u i) a) ∂volume + ∫ (a : Cf 17), C * v a ^ 2 ∂volume ≤ BF 1 0 ψ ψ + (I - GE 16 8) * 1
  linarith
end Z
end
noncomputable section
open MeasureTheory Finset
namespace Z
def Av (a h : ℝ) (f : ℝ → ℝ) := (∫ t in a..a+h, f t)/h
@[fun_prop] lemma Avc {X : Type} [TopologicalSpace X] (a h) {f : X → ℝ → ℝ} (c : Continuous fun p : X × ℝ => f p.1 p.2) : Continuous fun x => Av a h (f x) :=
  (intervalIntegral.continuous_parametric_intervalIntegral_of_continuous' c _ _).div_const _
section
variable {a b h : ℝ} {f g : ℝ → ℝ}
lemma Aadd (c : Continuous f) (d : Continuous g) : Av a h (fun x => f x+g x)=Av a h f+Av a h g := by
  simp only [Av,intervalIntegral.integral_add (c.intervalIntegrable _ _) (d.intervalIntegrable _ _),add_div]
lemma Amul (c : ℝ) : Av a h (fun x => c*f x)=c*Av a h f := by simp [Av,mul_div_assoc]
lemma Acon (p : 0<h) (c : ℝ) : Av a h (fun _ => c)=c := by simp [Av,p.ne']
lemma Amono (p : 0<h) (l : ∀ x, a≤x → x≤a+h → f x≤g x) (c : Continuous f := by fun_prop) (d : Continuous g := by fun_prop) : Av a h f≤Av a h g :=
  div_le_div_of_nonneg_right (intervalIntegral.integral_mono_on (by linarith) (c.intervalIntegrable _ _) (d.intervalIntegrable _ _) fun x m => l x m.1 m.2) p.le
lemma Aswap (p : 0<h) (f : ℝ → ℝ → ℝ) (c : Continuous fun p : ℝ × ℝ => f p.1 p.2) : Av a h (fun x => Av b h (f x))=Av b h fun y => Av a h (f · y) := by
  simp only [Av,intervalIntegral.integral_of_le (le_add_of_nonneg_right p.le),integral_div]
  --> ⊢ (∫ (a : ℝ) in Set.Ioc a (a + h), ∫ (t : ℝ) in Set.Ioc b (b + h), f a t ∂volume ∂volume) / h / h = (∫ (a_1 : ℝ) in Set.Ioc b (b + h), ∫ (t : ℝ) in Set.Ioc a (a + h), f t a_1 ∂volume ∂volume) / h / h
  rw [integral_integral_swap]; rw [Measure.prod_restrict]
  --> ⊢ Integrable (Function.uncurry f) ((volume.prod volume).restrict (Set.Ioc a (a + h) ×ˢ Set.Ioc b (b + h)))
  exact (c.continuousOn.integrableOn_compact (isCompact_Icc.prod isCompact_Icc)).mono_set (Set.prod_mono Set.Ioc_subset_Icc_self Set.Ioc_subset_Icc_self)
lemma Aftc (d : ∀ x, HasDerivAt f (g x) x) (c : Continuous g) : Av a h g=(f (a+h)-f a)/h := by
  rw [Av,intervalIntegral.integral_eq_sub_of_hasDerivAt (fun x _ => d x) (c.intervalIntegrable _ _)]
lemma Ader (a h) {f g : ℝ → ℝ → ℝ} (d : ∀ x y, HasDerivAt (f · y) (g x y) x) (x) (c : Continuous fun p : ℝ × ℝ => f p.1 p.2 := by fun_prop) (e : Continuous fun p : ℝ × ℝ => g p.1 p.2 := by fun_prop) : HasDerivAt (fun x => Av a h (f x)) (Av a h (g x)) x := by
  obtain ⟨C,H⟩ := ((isCompact_closedBall x 1).prod (isCompact_uIcc (a:=a) (b:=a+h))).exists_bound_of_continuousOn e.continuousOn
  --> C : ℝ;  H : ∀ x_1 ∈ Metric.closedBall x 1 ×ˢ Set.uIcc a (a + h), ‖g x_1.1 x_1.2‖ ≤ C
  have c' x : Continuous (f x) := c.comp (Continuous.prodMk_right x)
  exact (intervalIntegral.hasDerivAt_integral_of_dominated_loc_of_deriv_le (F':=g) (bound:=fun _ => C) (Metric.closedBall_mem_nhds x one_pos) (.of_forall fun x => (c' x).aestronglyMeasurable) ((c' x).intervalIntegrable _ _) (e.comp (Continuous.prodMk_right x)).aestronglyMeasurable (.of_forall fun y m x n => H (x,y) ⟨n,Set.uIoc_subset_uIcc m⟩) intervalIntegrable_const (.of_forall fun y _ x _ => d x y)).2.div_const h
lemma Avar (p : 0<h) (c : Continuous f) : Av a h (fun x => (f x-Av a h f)^2)=Av a h (f ·^2)-Av a h f^2 := by
  have e (x m : ℝ) : (x-m)^2=x^2+(-2*m)*x+m^2 := by ring
  simp (disch:=fun_prop) only [e,Aadd,Amul,Acon p]; /-> ⊢ (Av a h fun x => f x ^ 2) + -2 * Av a h f * Av a h f + Av a h f ^ 2 = (Av a h fun x => f x ^ 2) - Av a h f ^ 2 -/ ring
lemma Ajen (p : 0<h) (c : Continuous f) : Av a h f^2≤Av a h (f ·^2) := by
  have := Amono (a:=a) p fun x _ _ => sq_nonneg (f x-Av a h f)
  --> this : (Av a h fun x => 0) ≤ Av a h fun x => (f x - Av a h f) ^ 2
  rw [Avar p c,Acon p] at this; /-> this : 0 ≤ (Av a h fun x => f x ^ 2) - Av a h f ^ 2 -/ linarith
lemma dcont (d : ∀ x, HasDerivAt f (g x) x) : Continuous f := continuous_iff_continuousAt.2 fun x => (d x).continuousAt
lemma Apoi (a) (p : 0<h) (d : ∀ x, HasDerivAt f (g x) x) (e : Continuous g := by fun_prop) : (3.14/h)^2*Av a h (f ·^2)≤(3.14/h)^2*Av a h f^2+Av a h (g ·^2) := by
  have c := dcont d
  --> c : Continuous f
  set k := 3.14/h
  --> ⊢ (k ^ 2 * Av a h fun x => f x ^ 2) ≤ k ^ 2 * Av a h f ^ 2 + Av a h fun x => g x ^ 2
  let v x := f x-Av a h f
  have vc : Continuous v := by fun_prop
  let w x := ∫ t in a..x, v t
  have wd x : HasDerivAt w (v x) x := (vc.integral_hasStrictDerivAt a x).hasDerivAt
  have w0 : w a=0 := by simp [w]
  have w1 : w (a+h)=0 := by
    simp only [w,v]; rw [intervalIntegral.integral_sub (c.intervalIntegrable _ _) intervalIntegrable_const]; /-> ⊢ (∫ (x : ℝ) in a..a + h, f x) - ∫ (x : ℝ) in a..a + h, Av a h f = 0 -/ simp [Av,p.ne',mul_div_cancel₀]
  let T x := Real.tan (k*(x-(a+h/2)))
  have td x (m : x∈Set.Icc a (a+h)) : HasDerivAt T (k*(1+T x^2)) x := by
    have kp : 0<k := by positivity
    have kh : k*h=3.14 := div_mul_cancel₀ _ p.ne'
    have n := (Real.cos_pos_of_mem_Ioo (x:=k*(x-(a+h/2))) (by constructor <;> nlinarith [m.1,m.2,Real.pi_gt_d2])).ne'
    --> n : Real.cos (k * (x - (a + h / 2))) ≠ 0
    refine ((Real.hasDerivAt_tan n).comp x (((hasDerivAt_id' x).sub_const _).const_mul k)).congr_deriv ?_
    --> ⊢ 1 / Real.cos (k * (x - (a + h / 2))) ^ 2 * (k * 1) = k * (1 + T x ^ 2)
    rw [←Real.inv_one_add_tan_sq n]; /-> ⊢ 1 / (1 + Real.tan (k * (x - (a + h / 2))) ^ 2)⁻¹ * (k * 1) = k * (1 + T x ^ 2) -/ simp [T,mul_comm]
  have D x m := (((wd x).fun_mul ((d x).sub_const (Av a h f))).const_mul (2*k^2)).fun_add (((td x m).fun_mul ((wd x).fun_pow 2)).const_mul (k^3))
  --> D : ∀ x ∈ Set.Icc a (a + h), HasDerivAt (fun i => 2 * k ^ 2 * (w i * (f i - Av a h f)) + k ^ 3 * (T i * w i ^ 2)) (2 * k ^ 2 * (v x * (f x - Av a h f) + w x * g x) + k ^ 3 * (k * (1 + T x ^ 2) * w x ^ 2 + T x * (↑2 * w x ^ (2 - 1) * v x))) x
  have := intervalIntegral.integral_le_sub_of_hasDeriv_right_of_le (φ:=fun x => k^2*v x^2+(-1)*g x^2) (by linarith : a≤a+h) (fun x m => (D x m).continuousAt.continuousWithinAt) (fun x m => (D x ⟨m.1.le,m.2.le⟩).hasDerivWithinAt) (Continuous.integrableOn_Icc (by fun_prop)) (fun x _ => by
    --> x : ℝ;  x✝ : x ∈ Set.Ioo a (a + h)
    --> ⊢ k ^ 2 * v x ^ 2 + -1 * g x ^ 2 ≤ 2 * k ^ 2 * (v x * (f x - Av a h f) + w x * g x) + k ^ 3 * (k * (1 + T x ^ 2) * w x ^ 2 + T x * (↑2 * w x ^ (2 - 1) * v x))
    norm_num only [pow_one]; have := sq_nonneg (k*v x+k^2*T x*w x); simp only [v] at this ⊢; /-> this : 0 ≤ (k * (f x - Av a h f) + k ^ 2 * T x * w x) ^ 2  ⊢ k ^ 2 * (f x - Av a h f) ^ 2 + -1 * g x ^ 2 ≤ 2 * k ^ 2 * ((f x - Av a h f) * (f x - Av a h f) + w x * g x) + k ^ 3 * (k * (1 + T x ^ 2) * w x ^ 2 + T x * (2 * w x * (f x - Av a h f))) -/ linarith [sq_nonneg (g x+k^2*w x)])
  --> this : ∫ (y : ℝ) in a..a + h, k ^ 2 * v y ^ 2 + -1 * g y ^ 2 ≤ 2 * k ^ 2 * (w (a + h) * (f (a + h) - Av a h f)) + k ^ 3 * (T (a + h) * w (a + h) ^ 2) - (2 * k ^ 2 * (w a * (f a - Av a h f)) + k ^ 3 * (T a * w a ^ 2))
  have : Av a h (fun x => k^2*v x^2+(-1)*g x^2)≤0 := div_nonpos_of_nonpos_of_nonneg (this.trans (by simp [w0,w1])) p.le
  rw [Aadd (by fun_prop) (by fun_prop),Amul,Amul,Avar p c] at this; /-> this : (k ^ 2 * ((Av a h fun x => f x ^ 2) - Av a h f ^ 2) + -1 * Av a h fun x => g x ^ 2) ≤ 0 -/ linarith
lemma Aten (a) (p : 0<h) {A B C : ℝ → ℝ} (d : ∀ x, HasDerivAt f (g x) x) (l : ∀ x, (3.14/h)^2*A x≤(3.14/h)^2*f x^2+B x) (j : ∀ x, g x^2≤C x) (e : Continuous g := by fun_prop) (_ : Continuous A := by fun_prop) (_ : Continuous B := by fun_prop) (_ : Continuous C := by fun_prop) : (3.14/h)^2*Av a h A≤(3.14/h)^2*Av a h f^2+(Av a h B+Av a h C) := by
  have c := dcont d
  --> c : Continuous f
  have := Amono (a:=a) p fun x _ _ => l x
  --> this : (Av a h fun x => (3.14 / h) ^ 2 * A x) ≤ Av a h fun x => (3.14 / h) ^ 2 * f x ^ 2 + B x
  rw [Aadd (by fun_prop) (by fun_prop),Amul,Amul] at this
  --> this : (3.14 / h) ^ 2 * Av a h A ≤ ((3.14 / h) ^ 2 * Av a h fun x => f x ^ 2) + Av a h B
  linarith [Apoi a p d,Amono (a:=a) p fun x _ _ => j x]
lemma Aquad (p : 0<h) (A B C : ℝ) (e : ∀ x, f x=A+B*(x-(a+h/2))+C*(x-(a+h/2))^2) : Av a h f=A+C*h^2/12 := by
  have d x := (hasDerivAt_id' x).sub_const (a+h/2)
  --> d : ∀ (x : ℝ), HasDerivAt (fun x => x - (a + h / 2)) 1 x
  rw [Aftc (g:=f) (fun x => ((((d x).const_mul A).fun_add (((d x).fun_pow 2).const_mul (B/2))).fun_add (((d x).fun_pow 3).const_mul (C/3))).congr_deriv (by rw [e]; norm_num; ring)) (by rw [funext e]; /-> ⊢ Continuous fun x => A + B * (x - (a + h / 2)) + C * (x - (a + h / 2)) ^ 2 -/ fun_prop)]
  --> ⊢ (A * (a + h - (a + h / 2)) + B / 2 * (a + h - (a + h / 2)) ^ 2 + C / 3 * (a + h - (a + h / 2)) ^ 3 - (A * (a - (a + h / 2)) + B / 2 * (a - (a + h / 2)) ^ 2 + C / 3 * (a - (a + h / 2)) ^ 3)) / h = A + C * h ^ 2 / 12
  field_simp; /-> ⊢ (((a + h) * 2 - (a * 2 + h)) * ((A * 2 ^ 2 + ((a + h) * 2 - (a * 2 + h)) * B) * 3 + ((a + h) * 2 - (a * 2 + h)) ^ 2 * C) - (a * 2 - (a * 2 + h)) * (3 * (A * 2 ^ 2 + B * (a * 2 - (a * 2 + h))) + C * (a * 2 - (a * 2 + h)) ^ 2)) * 12 = h * 2 ^ 3 * 3 * (A * 12 + h ^ 2 * C) -/ ring
lemma Aflux (a) (p : 0<h) (d : ∀ x, HasDerivAt f (g x) x) (e : Continuous g) (A B : ℝ) : 2*(B*(f (a+h)-Av a h f)-A*(f a-Av a h f))/h-(A^2+B^2)/2≤Av a h (g ·^2) := by
  have c := dcont d
  --> c : Continuous f
  let J x := A+(B-A)/h*(x-a)
  have jd x : HasDerivAt J ((B-A)/h) x := ((((hasDerivAt_id' x).sub_const a).const_mul _).const_add A).congr_deriv (mul_one _)
  have i := Aftc (a:=a) (h:=h) (fun x => (jd x).fun_mul (d x)) (by fun_prop)
  --> i : (Av a h fun x => (B - A) / h * f x + J x * g x) = (J (a + h) * f (a + h) - J a * f a) / h
  have q := Aquad (a:=a) (f:=(J ·^2)) p ((A+B)^2/4) ((B^2-A^2)/h) ((B-A)^2/h^2) fun x => by simp only [J]; field_simp; /-> x : ℝ  ⊢ (A * h + (B - A) * (x - a)) ^ 2 * 4 * 2 ^ 2 = h * 2 * (h * (A + B) ^ 2 * 2 + 4 * (B ^ 2 - A ^ 2) * (x * 2 - (a * 2 + h))) + (B - A) ^ 2 * 4 * (x * 2 - (a * 2 + h)) ^ 2 -/ ring
  --> q : (Av a h fun x => J x ^ 2) = (A + B) ^ 2 / 4 + (B - A) ^ 2 / h ^ 2 * h ^ 2 / 12
  have m := Amono (a:=a) p fun x _ _ => two_mul_le_add_sq (J x) (g x)
  --> m : (Av a h fun x => 2 * J x * g x) ≤ Av a h fun x => J x ^ 2 + g x ^ 2
  rw [Aadd (by fun_prop) (by fun_prop)] at i m
  --> i : ((Av a h fun x => (B - A) / h * f x) + Av a h fun x => J x * g x) = (J (a + h) * f (a + h) - J a * f a) / h
  --> m : (Av a h fun x => 2 * J x * g x) ≤ (Av a h fun x => J x ^ 2) + Av a h fun x => g x ^ 2
  simp only [mul_assoc,Amul] at i m
  --> i : ((B - A) / h * Av a h f + Av a h fun x => J x * g x) = (J (a + h) * f (a + h) - J a * f a) / h
  --> m : (2 * Av a h fun x => J x * g x) ≤ (Av a h fun x => J x ^ 2) + Av a h fun x => g x ^ 2
  rw [show J a=A by simp [J],show J (a+h)=B by simp [J,p.ne']] at i
  --> i : ((B - A) / h * Av a h f + Av a h fun x => J x * g x) = (B * f (a + h) - A * f a) / h
  rw [div_mul_cancel₀ _ (by positivity)] at q
  --> q : (Av a h fun x => J x ^ 2) = (A + B) ^ 2 / 4 + (B - A) ^ 2 / 12
  linear_combination m-2*i+q+(sq_nonneg (A-B))/6
lemma Asplit (n : ℕ) (hn : 0<n) (c : Continuous f) : Av a h f=(n:ℝ)⁻¹*∑ i ∈ range n, Av (a+i*(h/n)) (h/n) f := by
  have := intervalIntegral.sum_integral_adjacent_intervals (μ:=volume) (a:=fun i : ℕ => a+i*(h/n)) (n:=n) fun _ _ => c.intervalIntegrable _ _
  --> this : ∑ k ∈ range n, ∫ (x : ℝ) in a + ↑k * (h / ↑n)..a + ↑(k + 1) * (h / ↑n), f x = ∫ (x : ℝ) in a + ↑0 * (h / ↑n)..a + ↑n * (h / ↑n), f x
  have z : (n:ℝ)≠0 := by positivity
  simp only [Nat.cast_succ,add_mul,one_mul,←add_assoc,Nat.cast_zero,zero_mul,add_zero,mul_div_cancel₀ _ z] at this
  --> this : ∑ x ∈ range n, ∫ (x : ℝ) in a + ↑x * (h / ↑n)..a + ↑x * (h / ↑n) + h / ↑n, f x = ∫ (x : ℝ) in a..a + h, f x
  simp only [Av,←sum_div,this]; /-> ⊢ (∫ (t : ℝ) in a..a + h, f t) / h = (↑n)⁻¹ * ((∫ (t : ℝ) in a..a + h, f t) / (h / ↑n)) -/ field_simp
lemma Asum (s : Finset ℕ) {f : ℕ → ℝ → ℝ} (c : ∀ i, Continuous (f i)) : Av a h (fun x => ∑ i ∈ s, f i x)=∑ i ∈ s, Av a h (f i) := …  -- left out, as it's much like another proof
end
def pt (x y z : ℝ) : Space := !₂[x,y,z]
@[fun_prop] lemma ptc {X : Type} [TopologicalSpace X] {f g h : X → ℝ} (_ : Continuous f) (_ : Continuous g) (_ : Continuous h) : Continuous fun x => pt (f x) (g x) (h x) := by unfold pt; fun_prop
def Cu (a b c h : ℝ) (F : Space → ℝ) := Av a h fun x => Av b h fun y => Av c h fun z => F (pt x y z)
def Dk (k) (u : Space → ℝ) (x) := fderiv ℝ u x (ek k)
section
variable {a b c h : ℝ} {F G u : Space → ℝ}
lemma Cadd (_ : Continuous F) (_ : Continuous G) : Cu a b c h (fun x => F x+G x)=Cu a b c h F+Cu a b c h G := by simp (disch:=fun_prop) only [Cu,Aadd]
lemma Cmul (t : ℝ) : Cu a b c h (fun x => t*F x)=t*Cu a b c h F := by simp only [Cu,Amul]
lemma Ccon (p : 0<h) (t : ℝ) : Cu a b c h (fun _ => t)=t := by simp only [Cu,Acon p]
lemma Cmono (p : 0<h) (l : ∀ x y z, |x-(a+h/2)|≤h/2 → |y-(b+h/2)|≤h/2 → |z-(c+h/2)|≤h/2 → F (pt x y z)≤G (pt x y z)) (_ : Continuous F := by fun_prop) (_ : Continuous G := by fun_prop) : Cu a b c h F≤Cu a b c h G :=
  Amono p fun x _ _ => Amono p fun y _ _ => Amono p fun z _ _ => by apply l <;> rw [abs_le] <;> constructor <;> linarith
lemma Csplit (n : ℕ) (hn : 0<n) (_ : Continuous F) : Cu a b c h F=(∑ i ∈ range n, ∑ j ∈ range n, ∑ k ∈ range n, Cu (a+i*(h/n)) (b+j*(h/n)) (c+k*(h/n)) (h/n) F)/n^3 := by
  unfold Cu
  --> ⊢ (Av a h fun x => Av b h fun y => Av c h fun z => F (pt x y z)) = (∑ i ∈ range n, ∑ j ∈ range n, ∑ k ∈ range n, Av (a + ↑i * (h / ↑n)) (h / ↑n) fun x => Av (b + ↑j * (h / ↑n)) (h / ↑n) fun y => Av (c + ↑k * (h / ↑n)) (h / ↑n) fun z => F (pt x y z)) / ↑n ^ 3
  rw [Asplit n hn (by fun_prop)]
  --> ⊢ ((↑n)⁻¹ * ∑ i ∈ range n, Av (a + ↑i * (h / ↑n)) (h / ↑n) …) = …
  simp (disch:=intros; fun_prop) only [Asplit (a:=b) (h:=h) n hn,Amul,Asum]
  --> ⊢ ((↑n)⁻¹ * ∑ x ∈ range n, (↑n)⁻¹ * ∑ i ∈ range n, Av (a + ↑x * (h / ↑n)) (h / ↑n) fun x => Av (b + ↑i * (h / ↑n)) (h / ↑n) …) = …
  simp (disch:=intros; fun_prop) only [Asplit (a:=c) (h:=h) n hn,Amul,Asum,←mul_sum]; /-> ⊢ (↑n)⁻¹ * ((↑n)⁻¹ * ((↑n)⁻¹ * ∑ i ∈ range n, ∑ i_1 ∈ range n, ∑ i_2 ∈ range n, Av (a + ↑i * (h / ↑n)) (h / ↑n) fun x => Av (b + ↑i_1 * (h / ↑n)) (h / ↑n) fun x_1 => Av (c + ↑i_2 * (h / ↑n)) (h / ↑n) fun z => F (pt x x_1 z))) = … -/ ring
lemma Tf.dk (T : Tf u) (k) : Continuous (Dk k u) := (T.D _).c
lemma Tf.ln (T : Tf u) (k) (γ : ℝ → Space) (t) (e : ∀ t, γ t=γ 0+t•ek k) : HasDerivAt (fun t => u (γ t)) (Dk k u (γ t)) t := by
  refine (T.d _).hasFDerivAt.comp_hasDerivAt t ?_
  --> ⊢ HasDerivAt γ (ek k) t
  rw [funext e]; /-> ⊢ HasDerivAt (fun x => γ 0 + x • ek k) (ek k) t -/ exact (((hasDerivAt_id' t).smul_const _).const_add _).congr_deriv (one_smul _ _)
lemma Tf.d0 (T : Tf u) (x y z) : HasDerivAt (fun t => u (pt t y z)) (Dk 0 u (pt x y z)) x := T.ln 0 (pt · y z) x fun t => by ext i; /-> i : Fin 3  ⊢ (pt t y z).ofLp i = (pt 0 y z + t • ek 0).ofLp i -/ fin_cases i <;> simp [pt]
lemma Tf.d1 (T : Tf u) (x y z) : HasDerivAt (fun t => u (pt x t z)) (Dk 1 u (pt x y z)) y := T.ln 1 (pt x · z) y fun t => by ext i; /-> i : Fin 3  ⊢ (pt x t z).ofLp i = (pt x 0 z + t • ek 1).ofLp i -/ fin_cases i <;> simp [pt]
lemma Tf.d2 (T : Tf u) (x y z) : HasDerivAt (fun t => u (pt x y t)) (Dk 2 u (pt x y z)) z := T.ln 2 (pt x y) z fun t => by ext i; /-> i : Fin 3  ⊢ (pt x y t).ofLp i = (pt x y 0 + t • ek 2).ofLp i -/ fin_cases i <;> simp [pt]
lemma Cgr (T : Tf u) : Cu a b c h (Gr u)=∑ k, Cu a b c h (Dk k u ·^2) := by
  have := T.dk
  --> this : ∀ (k : Fin 3), Continuous (Dk k u)
  change Cu a b c h (fun x => ∑ k, Dk k u x^2)=_
  --> ⊢ (Cu a b c h fun x => ∑ k, Dk k u x ^ 2) = ∑ k, Cu a b c h fun x => Dk k u x ^ 2
  simp (disch:=fun_prop) only [Fin.sum_univ_three,Cadd]
lemma Cpoi (a b c) (p : 0<h) (T : Tf u) : (3.14/h)^2*(Cu a b c h (u ·^2)-Cu a b c h u^2)≤Cu a b c h (Gr u) := by
  have := T.dk; have := T.c
  --> this✝ : ∀ (k : Fin 3), Continuous (Dk k u);  this : Continuous u
  have z x y := Apoi c p (T.d2 x y)
  --> z : ∀ (x y : ℝ), ((3.14 / h) ^ 2 * Av c h fun x_1 => u (pt x y x_1) ^ 2) ≤ (3.14 / h) ^ 2 * (Av c h fun t => u (pt x y t)) ^ 2 + Av c h fun x_1 => Dk 2 u (pt x y x_1) ^ 2
  have dy x y := Ader c h (T.d1 x) y
  --> dy : ∀ (x y : ℝ), HasDerivAt (fun x_1 => Av c h fun y => u (pt x x_1 y)) (Av c h fun y_1 => Dk 1 u (pt x y y_1)) y
  have y x := Aten b p (dy x) (z x) fun y => Ajen p (by fun_prop)
  --> y : ∀ (x : ℝ), ((3.14 / h) ^ 2 * Av b h fun x_1 => Av c h fun x_2 => u (pt x x_1 x_2) ^ 2) ≤ (3.14 / h) ^ 2 * (Av b h fun x_1 => Av c h fun y => u (pt x x_1 y)) ^ 2 + ((Av b h fun x_1 => Av c h fun x_2 => Dk 2 u (pt x x_1 x_2) ^ 2) + Av b h fun y => Av c h fun x_1 => Dk 1 u (pt x y x_1) ^ 2)
  have d x y := Ader c h (fun x z => T.d0 x y z) x
  --> d : ∀ (x y : ℝ), HasDerivAt (fun x => Av c h fun z => u (pt x y z)) (Av c h fun z => Dk 0 u (pt x y z)) x
  have dx x := Ader b h d x
  --> dx : ∀ (x : ℝ), HasDerivAt (fun x => Av b h fun y => Av c h fun z => u (pt x y z)) (Av b h fun y => Av c h fun z => Dk 0 u (pt x y z)) x
  have x := Aten (C:=fun x => Av b h fun y => Av c h fun z => Dk 0 u (pt x y z)^2) a p dx y fun x => (Ajen p (by fun_prop)).trans (Amono p fun y _ _ => Ajen p (by fun_prop))
  --> x : ((3.14 / h) ^ 2 * Av a h fun x => Av b h fun x_1 => Av c h fun x_2 => u (pt x x_1 x_2) ^ 2) ≤ (3.14 / h) ^ 2 * (Av a h fun x => Av b h fun y => Av c h fun z => u (pt x y z)) ^ 2 + ((Av a h fun x => (Av b h fun x_1 => Av c h fun x_2 => Dk 2 u (pt x x_1 x_2) ^ 2) + Av b h fun y => Av c h fun x_1 => Dk 1 u (pt x y x_1) ^ 2) + Av a h fun x => Av b h fun y => Av c h fun z => Dk 0 u (pt x y z) ^ 2)
  simp (disch:=fun_prop) only [Aadd] at x
  --> x : … ≤ … + (((Av a h fun x => Av b h …) + Av a h fun x => …) + …)
  rw [Cgr T,Fin.sum_univ_three]; simp only [Cu]; /-> ⊢ (3.14 / h) ^ 2 * ((Av a h fun x => Av b h fun y => Av c h fun z => u (pt x y z) ^ 2) - (Av a h fun x => Av b h fun y => Av c h fun z => u (pt x y z)) ^ 2) ≤ ((Av a h fun x => Av b h fun y => Av c h fun z => Dk 0 u (pt x y z) ^ 2) + Av a h fun x => Av b h fun y => Av c h fun z => Dk 1 u (pt x y z) ^ 2) + Av a h fun x => Av b h fun y => Av c h fun z => Dk 2 u (pt x y z) ^ 2 -/ linarith
def pk (k : Fin 3) (x y z : ℝ) := match k with | 0 => pt x y z | 1 => pt z x y | 2 => pt y z x
@[fun_prop] lemma pkc {X : Type} [TopologicalSpace X] (k) {f g h : X → ℝ} (_ : Continuous f) (_ : Continuous g) (_ : Continuous h) : Continuous fun x => pk k (f x) (g x) (h x) := by fin_cases k <;> simp only [pk] <;> fun_prop
def Fa (k) (b c h : ℝ) (F : Space → ℝ) (x) := Av b h fun y => Av c h fun z => F (pk k x y z)
lemma Cface (p : 0<h) (l : ℕ → ℝ) (k : Fin 3) (_ : Continuous F) : Cu (l 0) (l 1) (l 2) h F=Av (l k) h (Fa k (l ((k.1+1)%3)) (l ((k.1+2)%3)) h F) := by
  have R (a b c) (f : ℝ → ℝ → ℝ → ℝ) (C : Continuous fun p : ℝ × ℝ × ℝ => f p.1 p.2.1 p.2.2) : (Av a h fun x => Av b h fun y => Av c h (f x y))=Av b h fun y => Av c h fun z => Av a h (f · y z) := by
    rw [Aswap p _ (Avc _ _ (C.comp (f:=fun p : (ℝ × ℝ) × ℝ => (p.1.1,p.1.2,p.2)) (by fun_prop)))]; congr 1; ext y
    --> y : ℝ  ⊢ (Av a h fun x => Av c h (f x y)) = Av c h fun z => Av a h fun x => f x y z
    exact Aswap p _ (C.comp (f:=fun p : ℝ × ℝ => (p.1,y,p.2)) (by fun_prop))
  fin_cases k
  --> ⊢ Cu (l 0) (l 1) (l 2) h F = Av (l ↑((fun i => i) ⟨0, ⋯⟩)) h (Fa ((fun i => i) ⟨0, ⋯⟩) (l ((↑((fun i => i) ⟨0, ⋯⟩) + 1) % 3)) (l ((↑((fun i => i) ⟨0, ⋯⟩) + 2) % 3)) h F)
  · rfl
  --> ⊢ Cu (l 0) (l 1) (l 2) h F = Av (l ↑((fun i => i) ⟨1, ⋯⟩)) h (Fa ((fun i => i) ⟨1, ⋯⟩) (l ((↑((fun i => i) ⟨1, ⋯⟩) + 1) % 3)) (l ((↑((fun i => i) ⟨1, ⋯⟩) + 2) % 3)) h F)
  · exact R _ _ _ (fun x y z => F (pt x y z)) (by fun_prop)
  --> ⊢ Cu (l 0) (l 1) (l 2) h F = Av (l ↑((fun i => i) ⟨2, ⋯⟩)) h (Fa ((fun i => i) ⟨2, ⋯⟩) (l ((↑((fun i => i) ⟨2, ⋯⟩) + 1) % 3)) (l ((↑((fun i => i) ⟨2, ⋯⟩) + 2) % 3)) h F)
  · exact (R _ _ _ (fun x y z => F (pt y z x)) (by fun_prop)).symm
lemma Cflux (p : 0<h) (l : ℕ → ℝ) (k : Fin 3) (T : Tf u) (A B : ℝ) : 2*(B*(Fa k (l ((k.1+1)%3)) (l ((k.1+2)%3)) h u (l k+h)-Cu (l 0) (l 1) (l 2) h u)-A*(Fa k (l ((k.1+1)%3)) (l ((k.1+2)%3)) h u (l k)-Cu (l 0) (l 1) (l 2) h u))/h-(A^2+B^2)/2≤Cu (l 0) (l 1) (l 2) h (Dk k u ·^2) := by
  have := T.dk; have := T.c
  --> this✝ : ∀ (k : Fin 3), Continuous (Dk k u);  this : Continuous u
  rw [Cface p l k T.c,Cface p l k (by fun_prop)]
  --> ⊢ 2 * (B * (… - Av (l ↑k) h (Fa k (l ((↑k + 1) % 3)) (l ((↑k + 2) % 3)) h u)) - A * (… - Av (l ↑k) h (Fa k (l ((↑k + 1) % 3)) (l ((↑k + 2) % 3)) h u))) / h - (A ^ 2 + B ^ 2) / 2 ≤ Av (l ↑k) h (Fa k (l ((↑k + 1) % 3)) (l ((↑k + 2) % 3)) h fun x => Dk k u x ^ 2)
  generalize l ((k.1+1)%3)=b; generalize l ((k.1+2)%3)=c
  --> b c : ℝ
  --> ⊢ 2 * (B * (Fa k b c h u (l ↑k + h) - Av (l ↑k) h (Fa k b c h u)) - A * (Fa k b c h u (l ↑k) - Av (l ↑k) h (Fa k b c h u))) / h - (A ^ 2 + B ^ 2) / 2 ≤ Av (l ↑k) h (Fa k b c h fun x => Dk k u x ^ 2)
  have d y x z : HasDerivAt (fun x => u (pk k x y z)) (Dk k u (pk k x y z)) x := by
    fin_cases k; /-> ⊢ HasDerivAt (fun x => u (pk ((fun i => i) ⟨0, ⋯⟩) x y z)) (Dk ((fun i => i) ⟨0, ⋯⟩) u (pk ((fun i => i) ⟨0, ⋯⟩) x y z)) x -/ exacts [T.d0 ..,T.d1 ..,T.d2 ..]
  have e x y := Ader c h (d y) x
  --> e : ∀ (x y : ℝ), HasDerivAt (fun x => Av c h fun y_1 => u (pk k x y y_1)) (Av c h fun y_1 => Dk k u (pk k x y y_1)) x
  have f x := Ader b h e x
  --> f : ∀ (x : ℝ), HasDerivAt (fun x => Av b h fun y => Av c h fun y_1 => u (pk k x y y_1)) (Av b h fun y => Av c h fun y_1 => Dk k u (pk k x y y_1)) x
  refine (Aflux _ p f (by fun_prop) A B).trans ?_
  --> ⊢ (Av (l ↑k) h fun x => (Av b h fun y => Av c h fun y_1 => Dk k u (pk k x y y_1)) ^ 2) ≤ …
  unfold Fa
  --> ⊢ … ≤ Av (l ↑k) h fun x => Av b h fun y => Av c h fun z => (fun x => Dk k u x ^ 2) (pk k x y z)
  exact Amono p fun x _ _ => (Ajen p (by fun_prop)).trans (Amono p fun y _ _ => Ajen p (by fun_prop))
lemma Fsplit (k x) (_ : Continuous F) : Fa k b c h F x=(∑ i ∈ range 2, ∑ j ∈ range 2, Fa k (b+i*(h/2)) (c+j*(h/2)) (h/2) F x)/4 := by
  unfold Fa
  --> ⊢ (Av b h fun y => Av c h fun z => F (pk k x y z)) = (∑ i ∈ range 2, ∑ j ∈ range 2, Av (b + ↑i * (h / 2)) (h / 2) fun y => Av (c + ↑j * (h / 2)) (h / 2) fun z => F (pk k x y z)) / 4
  rw [Asplit 2 two_pos (by fun_prop)]
  --> ⊢ ((↑2)⁻¹ * ∑ i ∈ range 2, Av (b + ↑i * (h / ↑2)) (h / ↑2) …) = …
  simp (disch:=intros; fun_prop) only [Asplit (a:=c) (h:=h) 2 two_pos,Amul,Asum,←mul_sum,Nat.cast_ofNat]; /-> ⊢ 2⁻¹ * (2⁻¹ * ∑ i ∈ range 2, ∑ i_1 ∈ range 2, Av (b + ↑i * (h / 2)) (h / 2) fun x_1 => Av (c + ↑i_1 * (h / 2)) (h / 2) fun z => F (pk k x x_1 z)) = … -/ ring
lemma Cquad (p : 0<h) (v A B C X Y Z P Q R : ℝ) (e : ∀ x y z, F (pt (x+(a+h/2)) (y+(b+h/2)) (z+(c+h/2)))=v+A*x+B*y+C*z+X*x^2+Y*y^2+Z*z^2+P*x*y+Q*x*z+R*y*z) : Cu a b c h F=v+(X+Y+Z)*h^2/12 := by
  have q {a} {f : ℝ → ℝ} (A B C : ℝ) (e : ∀ x, f (x+(a+h/2))=A+B*x+C*x^2) : Av a h f=A+C*h^2/12 := Aquad p A B C fun x => by rw [←e,sub_add_cancel]
  refine (q (v+(Y+Z)*h^2/12) A X fun x => ?_).trans (by ring)
  --> x : ℝ
  --> ⊢ (Av b h fun y => Av c h fun z => F (pt (x + (a + h / 2)) y z)) = v + (Y + Z) * h ^ 2 / 12 + A * x + X * x ^ 2
  refine (q (v+A*x+X*x^2+Z*h^2/12) (B+P*x) Y fun y => ?_).trans (by ring)
  --> y : ℝ
  --> ⊢ (Av c h fun z => F (pt (x + (a + h / 2)) (y + (b + h / 2)) z)) = v + A * x + X * x ^ 2 + Z * h ^ 2 / 12 + (B + P * x) * y + Y * y ^ 2
  refine (q (v+A*x+X*x^2+B*y+Y*y^2+P*x*y) (C+Q*x+R*y) Z fun z => ?_).trans (by ring)
  --> z : ℝ
  --> ⊢ F (pt (x + (a + h / 2)) (y + (b + h / 2)) (z + (c + h / 2))) = v + A * x + X * x ^ 2 + B * y + Y * y ^ 2 + P * x * y + (C + Q * x + R * y) * z + Z * z ^ 2
  rw [e]; /-> ⊢ v + A * x + B * y + C * z + X * x ^ 2 + Y * y ^ 2 + Z * z ^ 2 + P * x * y + Q * x * z + R * y * z = … -/ ring
end
end Z
end
noncomputable section
open Finset Numerics
namespace Z
def QF (n : ℕ) (x : ℕ → ℝ) (M : ℕ → ℕ → ℝ) := ∑ i ∈ range n, ∑ j ∈ range n, x i*x j*M i j
lemma Qsum (n x) (s : Finset ℕ) (M : ℕ → ℕ → ℕ → ℝ) : QF n x (fun i j => ∑ k ∈ s, M k i j)=∑ k ∈ s, QF n x (M k) := by
  simp only [QF,mul_sum]; rw [sum_comm (s:=s)]; /-> ⊢ ∑ x_1 ∈ range n, ∑ x_2 ∈ range n, ∑ i ∈ s, x x_1 * x x_2 * M i x_1 x_2 = ∑ y ∈ range n, ∑ x_1 ∈ s, ∑ j ∈ range n, x y * x j * M x_1 y j -/ exact sum_congr rfl fun _ _ => sum_comm
lemma Qone (n x) (c : ℝ) (v : ℕ → ℝ) : QF n x (fun i j => c*(v i*v j))=c*(∑ i ∈ range n, x i*v i)^2 := by
  rw [pow_two,sum_mul_sum]; simp only [QF,mul_sum]; congr! 2; /-> a✝¹ : x✝¹ ∈ range n;  a✝ : x✝ ∈ range n  ⊢ x x✝¹ * x x✝ * (c * (v x✝¹ * v x✝)) = c * (x x✝¹ * v x✝¹ * (x x✝ * v x✝)) -/ ring
lemma ex1 {n} {P : ℕ → Prop} [DecidablePred P] (h : (∑ a ∈ range n, if P a then 1 else 0)=1) : ∃ a<n, P a := by
  obtain ⟨a,b,c⟩ := exists_ne_zero_of_sum_ne_zero (h.trans_ne one_ne_zero)
  --> a : ℕ;  b : a ∈ range n;  c : (if P a then 1 else 0) ≠ 0
  exact ⟨a,mem_range.1 b,by simpa using c⟩
lemma reix {n m} (p : ℕ → ℕ) (f : ℕ → ℝ) (l : ∀ a<n, p a < m) (h : ∀ t < m, f t≠0 → (∑ a ∈ range n, if p a=t then 1 else 0)=1) : ∑ a ∈ range n, f (p a)=∑ t ∈ range m, f t := by
  rw [←sum_fiberwise_of_maps_to' (t:=range m) (g:=p) (by simpa using l)]
  --> ⊢ ∑ j ∈ range m, ∑ i ∈ range n with p i = j, f j = ∑ t ∈ range m, f t
  refine sum_congr rfl fun t ht => ?_
  --> t : ℕ;  ht : t ∈ range m  ⊢ ∑ i ∈ range n with p i = t, f t = f t
  by_cases z : f t=0
  --> z : f t = 0
  · simp [z]
  --> z : ¬f t = 0
  rw [sum_const,card_filter,h t (mem_range.1 ht) z,one_smul]
def tv (s n m i : ℕ) := if Numerics.pos n i<ln n ∧ rj (off n+Numerics.pos n i)=i then TT s (off n+Numerics.pos n i) m else 0
lemma termE (s n i j) : term s n i j=∑ m ∈ range (wd n), sig n*(tv s n m i*tv s n m j) := by
  simp only [term,tv,ite_zero_mul_ite_zero]; /-> ⊢ (if (pos n i < ln n ∧ rj (off n + pos n i) = i) ∧ pos n j < ln n ∧ rj (off n + pos n j) = j then sig n * ∑ m ∈ range (wd n), TT s (off n + pos n i) m * TT s (off n + pos n j) m else 0) = ∑ x ∈ range (wd n), sig n * if (pos n i < ln n ∧ rj (off n + pos n i) = i) ∧ pos n j < ln n ∧ rj (off n + pos n j) = j then TT s (off n + pos n i) x * TT s (off n + pos n j) x else 0 -/ split_ifs <;> simp [mul_sum]
lemma Asym (s i j) : AA s i j=AA s j i := by
  by_cases e : i=j
  --> e : i = j
  · rw [e]
  --> e : ¬i = j
  by_cases a : i<NC <;> by_cases b : j<NC <;> simp only [AA,a,b,e,Ne.symm e,if_true,if_false]
  --> a : i < NC;  b : j < NC
  --> ⊢ (0 + ∑ k ∈ range 3, ∑ a ∈ range 2, ∑ b ∈ range 2, if ed k (i * 2 + a) = ed k (j * 2 + b) then kk s k (ed k (i * 2 + a)) * bb (i * 2 + a) * bb (j * 2 + b) else 0) = 0 + ∑ k ∈ range 3, ∑ a ∈ range 2, ∑ b ∈ range 2, if ed k (j * 2 + a) = ed k (i * 2 + b) then kk s k (ed k (j * 2 + a)) * bb (j * 2 + a) * bb (i * 2 + b) else 0
  congr 1; refine sum_congr rfl fun k _ => ?_
  --> k : ℕ;  x✝ : k ∈ range 3  ⊢ (∑ a ∈ range 2, …) = …
  rw [sum_comm]; refine sum_congr rfl fun a _ => sum_congr rfl fun b _ => ?_
  --> a : ℕ;  x✝¹ : a ∈ range 2;  b : ℕ;  x✝ : b ∈ range 2
  --> ⊢ (if ed k (i * 2 + b) = ed k (j * 2 + a) then kk s k (ed k (i * 2 + b)) * bb (i * 2 + b) * bb (j * 2 + a) else 0) = …
  grind
lemma chol (H : Facts) {s} (hs : s<2) (x : ℕ → ℝ) (z : ∀ m<NY, ∑ i ∈ range (NC+NY), x i*tv s (sz 7) m i=0) : 0≤QF (NC+NY) x (AA s) := by
  obtain ⟨-,-,⟨e1,-⟩,-,-,-,⟨n1,-,n3,n4,n5⟩,⟨p1,p2⟩,r,-⟩ := H
  --> e1 : ∀ k < 3, ∀ t < NC * 2, ed k t < ne k ∧ (∑ a ∈ range (cnt k (ed k t)), if mem k a (ed k t) = t then 1 else 0) = 1
  --> n1 : NC + NY ≤ 1000000;  n3 : wd (sz 7) = NY
  --> n4 : ∀ i < NC + NY, ∀ b < loff (i + 1) - loff i, ls (loff i + b) < NS
  --> n5 : ∀ n < NS, ∀ a < ln n, (∑ b ∈ range (loff (rj (off n + a) + 1) - loff (rj (off n + a))), if ls (loff (rj (off n + a)) + b) = n then 1 else 0) = 1 ∧ ∀ b < ln n, pat (rj (off n + a)) (rj (off n + b)) = 1
  --> p1 : ∀ i < NC + NY, pat i i = 1 ∧ ∀ k < NY, pat i (NC + k) = 1 ∧ pat (NC + k) i = 1
  --> p2 : ∀ k < 3, ∀ e < ne k, ∀ a < cnt k e, ∀ b < cnt k e, pat (mem k a e / 2) (mem k b e / 2) = 1
  --> r : ∀ i < NC + NY, ∀ s < 2, ∀ a < ln (sn i), rk (rj (off (sn i) + a)) < rk i ∨ |res s i (rj (off (sn i) + a))| ≤ 1e-18
  let R i j := AA s i j-(if i=j then 0.000000000001 else 0)-∑ n ∈ range NS, term s n i j
  have tn {n i j} (h : term s n i j≠0) : ∃ a<ln n, ∃ b<ln n, rj (off n+a)=i ∧ rj (off n+b)=j := by
    have := (ite_ne_right_iff.1 h).1
    --> this : (pos n i < ln n ∧ rj (off n + pos n i) = i) ∧ pos n j < ln n ∧ rj (off n + pos n j) = j
    exact ⟨_,this.1.1,_,this.2.1,this.1.2,this.2.2⟩
  have B i j (hi : i<NC+NY) (hj : j<NC+NY) (o : rk i≤rk j) : |R i j|≤0.000000000000000001 := by
    by_cases p : pat i j=1
    --> p : pat i j = 1
    · have q : Numerics.pos (sn i) j<ln (sn i) ∧ rj (off (sn i)+Numerics.pos (sn i) j)=j := by
        by_contra c; rw [pat,if_neg (not_or.2 ⟨o.not_gt,c⟩)] at p; /-> p : 0 = 1;  c : ¬(pos (sn i) j < ln (sn i) ∧ rj (off (sn i) + pos (sn i) j) = j)  ⊢ False -/ omega
      have := r i hi s hs _ q.1
      --> this : rk (rj (off (sn i) + pos (sn i) j)) < rk i ∨ |res s i (rj (off (sn i) + pos (sn i) j))| ≤ 1e-18
      rw [q.2,res,reix (fun b => ls (loff i+b)) (term s · i j) (n4 i hi)] at this
      --> this : rk j < rk i ∨ |(AA s i j - if i = j then 1e-12 else 0) - ∑ t ∈ range NS, term s t i j| ≤ 1e-18
      · exact this.resolve_left o.not_gt
      --> this : rk j < rk i ∨ |(AA s i j - if i = j then 1e-12 else 0) - ∑ b ∈ range (loff (i + 1) - loff i), term s (ls (loff i + b)) i j| ≤ 1e-18
      --> ⊢ ∀ t < NS, term s t i j ≠ 0 → (∑ a ∈ range (loff (i + 1) - loff i), if ls (loff i + a) = t then 1 else 0) = 1
      intro n hn t
      --> n : ℕ;  hn : n < NS;  t : term s n i j ≠ 0
      --> ⊢ (∑ a ∈ range (loff (i + 1) - loff i), if ls (loff i + a) = n then 1 else 0) = 1
      obtain ⟨a,ha,b,hb,rfl,-⟩ := tn t
      --> a : ℕ;  ha : a < ln n;  b : ℕ;  hb : b < ln n;  hi : rj (off n + a) < NC + NY
      --> o : rk (rj (off n + a)) ≤ rk j;  p : pat (rj (off n + a)) j = 1
      --> q : pos (sn (rj (off n + a))) j < ln (sn (rj (off n + a))) ∧ rj (off (sn (rj (off n + a))) + pos (sn (rj (off n + a))) j) = j
      --> this : rk j < rk (rj (off n + a)) ∨ |(AA s (rj (off n + a)) j - if rj (off n + a) = j then 1e-12 else 0) - ∑ b ∈ range (loff (rj (off n + a) + 1) - loff (rj (off n + a))), term s (ls (loff (rj (off n + a)) + b)) (rj (off n + a)) j| ≤ 1e-18
      --> t : term s n (rj (off n + a)) j ≠ 0
      --> ⊢ (∑ a_1 ∈ range (loff (rj (off n + a) + 1) - loff (rj (off n + a))), if ls (loff (rj (off n + a)) + a_1) = n then 1 else 0) = 1
      exact (n5 n hn a ha).1
    --> p : ¬pat i j = 1
    have ne : i≠j := by rintro rfl; /-> hj : i < NC + NY;  o : rk i ≤ rk i;  p : ¬pat i i = 1  ⊢ False -/ exact p (p1 i hi).1
    have a : i<NC := by
      by_contra! c; obtain ⟨k,rfl⟩ := Nat.exists_eq_add_of_le c; /-> k : ℕ;  hi : NC + k < NC + NY;  o : rk (NC + k) ≤ rk j;  p : ¬pat (NC + k) j = 1;  ne : NC + k ≠ j;  c : NC ≤ NC + k  ⊢ False -/ exact p ((p1 j hj).2 k (by omega)).2
    have b : j<NC := by
      by_contra! c; obtain ⟨k,rfl⟩ := Nat.exists_eq_add_of_le c; /-> k : ℕ;  hj : NC + k < NC + NY;  o : rk i ≤ rk (NC + k);  p : ¬pat i (NC + k) = 1;  ne : i ≠ NC + k;  c : NC ≤ NC + k  ⊢ False -/ exact p ((p1 i hi).2 k (by omega)).1
    simp only [R,AA,a,b,ne,if_true,if_false]
    --> ⊢ |(0 + ∑ k ∈ range 3, ∑ a ∈ range 2, ∑ b ∈ range 2, if ed k (i * 2 + a) = ed k (j * 2 + b) then kk s k (ed k (i * 2 + a)) * bb (i * 2 + a) * bb (j * 2 + b) else 0) - 0 - ∑ n ∈ range NS, term s n i j| ≤ 1e-18
    rw [sum_eq_zero,sum_eq_zero]
    --> ⊢ |0 + 0 - 0 - 0| ≤ 1e-18
    · norm_num
    --> ⊢ ∀ x ∈ range NS, term s x i j = 0
    · intro n hn; by_contra t
      --> n : ℕ;  hn : n ∈ range NS;  t : ¬term s n i j = 0  ⊢ False
      obtain ⟨a1,ha,b1,hb,rfl,rfl⟩ := tn t
      --> a1 : ℕ;  ha : a1 < ln n;  b1 : ℕ;  hb : b1 < ln n;  hi : rj (off n + a1) < NC + NY
      --> a : rj (off n + a1) < NC;  hj : rj (off n + b1) < NC + NY;  b : rj (off n + b1) < NC
      --> o : rk (rj (off n + a1)) ≤ rk (rj (off n + b1));  p : ¬pat (rj (off n + a1)) (rj (off n + b1)) = 1
      --> ne : rj (off n + a1) ≠ rj (off n + b1);  t : ¬term s n (rj (off n + a1)) (rj (off n + b1)) = 0
      exact p ((n5 n (mem_range.1 hn) a1 ha).2 b1 hb)
    --> ⊢ ∀ x ∈ range 3, (∑ a ∈ range 2, ∑ b ∈ range 2, if ed x (i * 2 + a) = ed x (j * 2 + b) then kk s x (ed x (i * 2 + a)) * bb (i * 2 + a) * bb (j * 2 + b) else 0) = 0
    refine fun k hk => sum_eq_zero fun c hc => sum_eq_zero fun d hd => if_neg fun e => p ?_
    --> k : ℕ;  hk : k ∈ range 3;  c : ℕ;  hc : c ∈ range 2;  d : ℕ;  hd : d ∈ range 2
    --> e : ed k (i * 2 + c) = ed k (j * 2 + d)  ⊢ pat i j = 1
    rw [mem_range] at hk hc hd
    --> hk : k < 3;  hc : c < 2;  hd : d < 2
    have u := e1 k hk (i*2+c) (by omega)
    --> u : ed k (i * 2 + c) < Numerics.ne k ∧ (∑ a ∈ range (cnt k (ed k (i * 2 + c))), if mem k a (ed k (i * 2 + c)) = i * 2 + c then 1 else 0) = 1
    obtain ⟨v,v1,v2⟩ := ex1 u.2
    --> v : ℕ;  v1 : v < cnt k (ed k (i * 2 + c));  v2 : mem k v (ed k (i * 2 + c)) = i * 2 + c
    obtain ⟨w,w1,w2⟩ := ex1 (e1 k hk (j*2+d) (by omega)).2
    --> w : ℕ;  w1 : w < cnt k (ed k (j * 2 + d));  w2 : mem k w (ed k (j * 2 + d)) = j * 2 + d
    rw [←e] at w1 w2
    --> w1 : w < cnt k (ed k (i * 2 + c));  w2 : mem k w (ed k (i * 2 + c)) = j * 2 + d
    have := p2 k hk _ u.1 v v1 w w1
    --> this : pat (mem k v (ed k (i * 2 + c)) / 2) (mem k w (ed k (i * 2 + c)) / 2) = 1
    rwa [v2,w2,show (i*2+c)/2=i by omega,show (j*2+d)/2=j by omega] at this
  have B' i j (hi : i<NC+NY) (hj : j<NC+NY) : |R i j|≤0.000000000000000001 := by
    rcases le_total (rk i) (rk j) with o|o
    --> o : rk i ≤ rk j
    · exact B i j hi hj o
    --> o : rk j ≤ rk i
    have : R i j=R j i := by simp only [R,Asym s i j,termE,eq_comm (a:=i),mul_comm (tv _ _ _ i)]
    rw [this]; /-> ⊢ |R j i| ≤ 1e-18 -/ exact B j i hj hi o
  have P : 0≤QF (NC+NY) x fun i j => ∑ n ∈ range NS, term s n i j := by
    simp only [termE,Qsum,Qone]; refine sum_nonneg fun n _ => sum_nonneg fun m hm => ?_
    --> n : ℕ;  x✝ : n ∈ range NS;  m : ℕ;  hm : m ∈ range (wd n)
    --> ⊢ 0 ≤ sig n * (∑ i ∈ range (NC + NY), x i * tv s n m i) ^ 2
    unfold sig; split_ifs with e
    --> e : n = sz 7  ⊢ 0 ≤ -1 * (∑ i ∈ range (NC + NY), x i * tv s n m i) ^ 2
    · subst e; rw [z m (n3 ▸ mem_range.1 hm)]; /-> x✝ : sz 7 ∈ range NS;  hm : m ∈ range (wd (sz 7))  ⊢ 0 ≤ -1 * 0 ^ 2 -/ simp
    --> e : ¬n = sz 7  ⊢ 0 ≤ 1 * (∑ i ∈ range (NC + NY), x i * tv s n m i) ^ 2
    · positivity
  have L : ∑ i ∈ range (NC+NY), ∑ j ∈ range (NC+NY), (-0.0000000000000000005)*(x i^2+x j^2)≤QF (NC+NY) x R := sum_le_sum fun i hi => sum_le_sum fun j hj => by
    --> i : ℕ;  hi : i ∈ range (NC + NY);  j : ℕ;  hj : j ∈ range (NC + NY)
    --> ⊢ -5e-19 * (x i ^ 2 + x j ^ 2) ≤ x i * x j * R i j
    obtain ⟨a,b⟩ := abs_le.1 (B' i j (mem_range.1 hi) (mem_range.1 hj))
    --> a : -1e-18 ≤ R i j;  b : R i j ≤ 1e-18
    linarith [mul_le_mul_of_nonneg_left a (sq_nonneg (x i+x j)),mul_le_mul_of_nonneg_left b (sq_nonneg (x i-x j))]
  have D : QF (NC+NY) x (fun i j => if i=j then 0.000000000001 else 0)=(∑ i ∈ range (NC+NY), x i^2)*0.000000000001 := by
    rw [sum_mul]; /-> ⊢ (QF (NC + NY) x fun i j => if i = j then 1e-12 else 0) = ∑ i ∈ range (NC + NY), x i ^ 2 * 1e-12 -/ exact sum_congr rfl fun i hi => by simp [mem_range.1 hi,pow_two]
  simp only [QF,R,mul_sub,sum_sub_distrib,←mul_sum,sum_add_distrib,sum_const,card_range,nsmul_eq_mul] at L D P ⊢
  --> L : -5e-19 * (↑(NC + NY) * ∑ x_1 ∈ range (NC + NY), x x_1 ^ 2 + ↑(NC + NY) * ∑ x_1 ∈ range (NC + NY), x x_1 ^ 2) ≤ (∑ x_1 ∈ range (NC + NY), ∑ x_2 ∈ range (NC + NY), x x_1 * x x_2 * AA s x_1 x_2 - ∑ x_1 ∈ range (NC + NY), ∑ x_2 ∈ range (NC + NY), x x_1 * x x_2 * if x_1 = x_2 then 1e-12 else 0) - ∑ x_1 ∈ range (NC + NY), ∑ x_2 ∈ range (NC + NY), x x_1 * x x_2 * ∑ n ∈ range NS, term s n x_1 x_2
  --> D : (∑ x_1 ∈ range (NC + NY), ∑ x_2 ∈ range (NC + NY), x x_1 * x x_2 * if x_1 = x_2 then 1e-12 else 0) = …
  --> P : 0 ≤ ∑ x_1 ∈ range (NC + NY), ∑ x_2 ∈ range (NC + NY), x x_1 * x x_2 * ∑ n ∈ range NS, term s n x_1 x_2
  --> ⊢ 0 ≤ ∑ i ∈ range (NC + NY), ∑ j ∈ range (NC + NY), x i * x j * AA s i j
  have : ((NC+NY:ℕ):ℝ)≤1000000 := by exact_mod_cast n1
  linarith [mul_le_mul_of_nonneg_right this (by positivity : 0≤∑ i ∈ range (NC+NY), x i^2)]
lemma matr (H : Facts) {s} (hs : s<2) (a : ℕ → ℝ) : 0≤QF NC a (AA s)+∑ k ∈ range NY, (∑ c ∈ range NC, vv s k c*(hh c^3*a c))^2 := by
  let X (v : Fin (NY+1) → ℝ) (i : ℕ) := if i<NC then v (Fin.last _)*a i else v (Fin.ofNat _ (i-NC))
  let L : (Fin (NY+1) → ℝ) →ₗ[ℝ] (Fin NY → ℝ) := ⟨⟨fun v m => ∑ i ∈ range (NC+NY), X v i*tv s (sz 7) m i,fun v w => by
    --> v w : Fin (NY + 1) → ℝ
    --> ⊢ (fun m => ∑ i ∈ range (NC + NY), X (v + w) i * tv s (sz 7) (↑m) i) = (fun m => ∑ i ∈ range (NC + NY), X v i * tv s (sz 7) (↑m) i) + fun m => ∑ i ∈ range (NC + NY), X w i * tv s (sz 7) (↑m) i
    ext m; simp only [X,Pi.add_apply,←sum_add_distrib]; refine sum_congr rfl fun i _ => ?_; split_ifs <;> ring⟩,fun c v => by
    --> c : ℝ;  v : Fin (NY + 1) → ℝ
    --> ⊢ { toFun := fun v m => ∑ i ∈ range (NC + NY), X v i * tv s (sz 7) (↑m) i, map_add' := ⋯ }.toFun (c • v) = (RingHom.id ℝ) c • { toFun := fun v m => ∑ i ∈ range (NC + NY), X v i * tv s (sz 7) (↑m) i, map_add' := ⋯ }.toFun v
    ext m; simp only [X,Pi.smul_apply,smul_eq_mul,RingHom.id_apply,mul_sum]; refine sum_congr rfl fun i _ => ?_; /-> m : Fin NY;  i : ℕ;  x✝ : i ∈ range (NC + NY)  ⊢ (if i < NC then c * v (Fin.last NY) * a i else c * v (Fin.ofNat (NY + 1) (i - NC))) * tv s (sz 7) (↑m) i = c * ((if i < NC then v (Fin.last NY) * a i else v (Fin.ofNat (NY + 1) (i - NC))) * tv s (sz 7) (↑m) i) -/ split_ifs <;> ring⟩
  obtain ⟨v,k,nz⟩ := (Submodule.ne_bot_iff _).1 (L.ker_ne_bot_of_finrank_lt (by simp))
  --> v : Fin (NY + 1) → ℝ;  k : v ∈ L.ker;  nz : v ≠ 0
  have Q := chol H hs (X v) fun m hm => congrFun (LinearMap.mem_ker.1 k) ⟨m,hm⟩
  --> Q : 0 ≤ QF (NC + NY) (X v) (AA s)
  let t := v (Fin.last _); let y k := v (Fin.ofNat _ k)
  let b k := ∑ c ∈ range NC, vv s k c*(hh c^3*a c)
  have x1 i (h : i∈range NC) : X v i=t*a i := if_pos (mem_range.1 h)
  have x2 k : X v (NC+k)=y k := by simp [X,y]
  have e : QF (NC+NY) (X v) (AA s)=t^2*QF NC a (AA s)+∑ k ∈ range NY, t*y k*b k+(∑ k ∈ range NY, t*y k*b k+∑ k ∈ range NY, -y k^2) := by
    simp only [QF,sum_range_add,sum_add_distrib,x2,b,mul_sum]
    refine congrArg₂ _ (congrArg₂ _ ?_ ?_) (congrArg₂ _ ?_ ?_)
    --> ⊢ ∑ x ∈ range NC, ∑ j ∈ range NC, X v x * X v j * AA s x j = ∑ x ∈ range NC, ∑ i ∈ range NC, t ^ 2 * (a x * a i * AA s x i)
    · exact sum_congr rfl fun i hi => sum_congr rfl fun j hj => by rw [x1 i hi,x1 j hj]; /-> i : ℕ;  hi : i ∈ range NC;  j : ℕ;  hj : j ∈ range NC  ⊢ t * a i * (t * a j) * AA s i j = t ^ 2 * (a i * a j * AA s i j) -/ ring
    --> ⊢ ∑ x ∈ range NY, ∑ x_1 ∈ range NC, y x * X v x_1 * AA s (NC + x) x_1 = ∑ x ∈ range NY, ∑ i ∈ range NC, t * y x * (vv s x i * (hh i ^ 3 * a i))
    · exact sum_congr rfl fun i hi => sum_congr rfl fun j hj => by simp [x1 j hj,AA,mem_range.1 hj]; /-> i : ℕ;  hi : i ∈ range NY;  j : ℕ;  hj : j ∈ range NC  ⊢ y i * (t * a j) * (vv s i j * hh j ^ 3) = t * y i * (vv s i j * (hh j ^ 3 * a j)) -/ ring
    --> ⊢ ∑ x ∈ range NC, ∑ x_1 ∈ range NY, X v x * y x_1 * AA s x (NC + x_1) = ∑ x ∈ range NY, ∑ i ∈ range NC, t * y x * (vv s x i * (hh i ^ 3 * a i))
    · rw [sum_comm]; /-> ⊢ ∑ y_1 ∈ range NY, ∑ x ∈ range NC, X v x * y y_1 * AA s x (NC + y_1) = … -/ exact sum_congr rfl fun i hi => sum_congr rfl fun j hj => by simp [x1 j hj,AA,mem_range.1 hj]; /-> i : ℕ;  hi : i ∈ range NY;  j : ℕ;  hj : j ∈ range NC  ⊢ t * a j * y i * (vv s i j * hh j ^ 3) = t * y i * (vv s i j * (hh j ^ 3 * a j)) -/ ring
    --> ⊢ ∑ x ∈ range NY, ∑ x_1 ∈ range NY, y x * y x_1 * AA s (NC + x) (NC + x_1) = ∑ k ∈ range NY, -y k ^ 2
    · exact sum_congr rfl fun i hi => by simp [AA,mem_range.1 hi,pow_two]
  rw [e] at Q
  --> Q : 0 ≤ t ^ 2 * QF NC a (AA s) + ∑ k ∈ range NY, t * y k * b k + (∑ k ∈ range NY, t * y k * b k + ∑ k ∈ range NY, -y k ^ 2)
  have : t≠0 := fun z => nz (by
    --> z : t = 0  ⊢ v = 0
    have : ∑ k ∈ range NY, y k^2=0 := le_antisymm (by simpa [z] using Q) (by positivity)
    rw [sum_eq_zero_iff_of_nonneg fun _ _ => sq_nonneg _] at this
    --> this : ∀ i ∈ range NY, y i ^ 2 = 0
    ext i; by_cases c : i=Fin.last _
    --> i : Fin (NY + 1);  c : i = Fin.last NY  ⊢ v i = 0 i
    · rw [c]; /-> ⊢ v (Fin.last NY) = 0 (Fin.last NY) -/ exact z
    --> i : Fin (NY + 1);  c : ¬i = Fin.last NY  ⊢ v i = 0 i
    simpa [y] using this i (mem_range.2 (Fin.val_lt_last c)))
  refine nonneg_of_mul_nonneg_right (a:=t^2) ?_ (by positivity)
  --> ⊢ 0 ≤ t ^ 2 * (QF NC a (AA s) + ∑ k ∈ range NY, (∑ c ∈ range NC, vv s k c * (hh c ^ 3 * a c)) ^ 2)
  have := sum_le_sum fun k (_ : k∈range NY) => show t*y k*b k+t*y k*b k+ -y k^2≤t^2*b k^2 by linarith [sq_nonneg (t*b k-y k)]
  --> this : ∑ i ∈ range NY, (t * y i * b i + t * y i * b i + -y i ^ 2) ≤ ∑ i ∈ range NY, t ^ 2 * b i ^ 2
  simp only [sum_add_distrib,←mul_sum] at this
  --> this : ∑ x ∈ range NY, t * y x * b x + ∑ x ∈ range NY, t * y x * b x + ∑ x ∈ range NY, -y x ^ 2 ≤ t ^ 2 * ∑ i ∈ range NY, b i ^ 2
  change 0≤t^2*(_+∑ k ∈ range NY, b k^2); /-> ⊢ 0 ≤ t ^ 2 * (QF NC a (AA s) + ∑ k ∈ range NY, b k ^ 2) -/ linarith
lemma sblk (n m : ℕ) (f : ℕ → ℝ) : ∑ t ∈ range (n*m), f t=∑ i ∈ range n, ∑ a ∈ range m, f (i*m+a) := by
  induction n with
  | zero => simp
  | succ n ih => rw [Nat.succ_mul,sum_range_add,ih,sum_range_succ]
def ES (k e : ℕ) (f : ℕ → ℝ) := ∑ a ∈ range (cnt k e), f (mem k a e)
lemma esE (H : Facts) {k e} (hk : k<3) (he : e<ne k) (f) : ES k e f=∑ t ∈ range (NC*2), if e=ed k t then f t else 0 := by
  obtain ⟨a,b⟩ := H.2.2.1
  --> a : ∀ k < 3, ∀ t < NC * 2, ed k t < ne k ∧ (∑ a ∈ range (cnt k (ed k t)), if mem k a (ed k t) = t then 1 else 0) = 1
  --> b : ∀ k < 3, ∀ e < ne k, ∀ a < cnt k e, mem k a e < NC * 2 ∧ ed k (mem k a e) = e
  rw [←reix (mem k · e) _ fun c h => (b k hk e he c h).1]
  --> ⊢ ES k e f = ∑ a ∈ range (cnt k e), if e = ed k (mem k a e) then f (mem k a e) else 0
  · exact sum_congr rfl fun c h => (if_pos (b k hk e he c (mem_range.1 h)).2.symm).symm
  --> ⊢ ∀ t < NC * 2, (if e = ed k t then f t else 0) ≠ 0 → (∑ a ∈ range (cnt k e), if mem k a e = t then 1 else 0) = 1
  intro t ht z; rw [(ite_ne_right_iff.1 z).1]; /-> t : ℕ;  ht : t < NC * 2;  z : (if e = ed k t then f t else 0) ≠ 0  ⊢ (∑ a ∈ range (cnt k (ed k t)), if mem k a (ed k t) = t then 1 else 0) = 1 -/ exact (a k hk t ht).2
lemma esS (H : Facts) {k} (hk : k<3) (J f : ℕ → ℝ) : ∑ t ∈ range (NC*2), J (ed k t)*f t=∑ e ∈ range (ne k), J e*ES k e f := by
  rw [sum_congr rfl fun e h => congrArg (J e*·) (esE H hk (mem_range.1 h) f)]
  --> ⊢ … = ∑ e ∈ range (ne k), J e * ∑ t ∈ range (NC * 2), if e = ed k t then f t else 0
  simp only [mul_sum]; rw [sum_comm]
  --> ⊢ … = ∑ y ∈ range (NC * 2), ∑ x ∈ range (ne k), J x * if x = ed k y then f y else 0
  exact sum_congr rfl fun t h => by simp [(H.2.2.1.1 k hk t (mem_range.1 h)).1]
lemma QAA (H : Facts) (s a) : QF NC a (AA s)=∑ c ∈ range NC, hh c^3*(a c^2*dd c)+∑ k ∈ range 3, ∑ e ∈ range (ne k), kk s k e*ES k e (fun t => bb t*a (t/2))^2 := by
  have : QF NC a (AA s)=∑ c ∈ range NC, hh c^3*(a c^2*dd c)+QF NC a fun i j => ∑ k ∈ range 3, ∑ a ∈ range 2, ∑ b ∈ range 2, if ed k (i*2+a)=ed k (j*2+b) then kk s k (ed k (i*2+a))*bb (i*2+a)*bb (j*2+b) else 0 := by
    unfold QF; rw [←sum_add_distrib]; refine sum_congr rfl fun i hi => ?_
    --> i : ℕ;  hi : i ∈ range NC
    --> ⊢ ∑ j ∈ range NC, a i * a j * AA s i j = hh i ^ 3 * (a i ^ 2 * dd i) + ∑ j ∈ range NC, a i * a j * (fun i j => …) i j
    rw [show hh i^3*(a i^2*dd i)=∑ j ∈ range NC, a i*a j*(if i=j then hh i^3*dd i else 0) by simp [mem_range.1 hi]; ring,←sum_add_distrib]
    --> ⊢ … = ∑ x ∈ range NC, ((a i * a x * if i = x then hh i ^ 3 * dd i else 0) + a i * a x * … i x)
    exact sum_congr rfl fun j hj => by rw [AA,if_pos (mem_range.1 hi),if_pos (mem_range.1 hj),mul_add]
  rw [this,Qsum]; congr 1; refine sum_congr rfl fun k hk => ?_
  --> k : ℕ;  hk : k ∈ range 3
  --> ⊢ (QF NC a fun i j => ∑ a ∈ range 2, ∑ b ∈ range 2, if ed k (i * 2 + a) = ed k (j * 2 + b) then kk s k (ed k (i * 2 + a)) * bb (i * 2 + a) * bb (j * 2 + b) else 0) = …
  rw [mem_range] at hk
  --> hk : k < 3
  simp only [pow_two,←mul_assoc]; rw [←esS H hk,sblk]
  --> ⊢ … = ∑ i ∈ range NC, ∑ a_1 ∈ range 2, (kk s k (ed k (i * 2 + a_1)) * ES k (ed k (i * 2 + a_1)) fun t => bb t * a (t / 2)) * (bb (i * 2 + a_1) * a ((i * 2 + a_1) / 2))
  refine sum_congr rfl fun i hi => ?_
  --> i : ℕ;  hi : i ∈ range NC  ⊢ ∑ j ∈ range NC, a i * a j * (fun i j => …) i j = …
  simp only [mul_sum]; rw [sum_comm]; refine sum_congr rfl fun b hb => ?_
  --> b : ℕ;  hb : b ∈ range 2
  --> ⊢ (∑ x ∈ range NC, ∑ i_1 ∈ range 2, a i * a x * if ed k (i * 2 + b) = ed k (x * 2 + i_1) then kk s k (ed k (i * 2 + b)) * bb (i * 2 + b) * bb (x * 2 + i_1) else 0) = (kk s k (ed k (i * 2 + b)) * ES k (ed k (i * 2 + b)) fun t => bb t * a (t / 2)) * (bb (i * 2 + b) * a ((i * 2 + b) / 2))
  rw [mem_range] at hi hb
  --> hi : i < NC;  hb : b < 2
  rw [esE H hk (H.2.2.1.1 k hk _ (by omega)).1,sblk]; simp only [mul_sum,sum_mul]
  --> ⊢ … = ∑ x ∈ range NC, ∑ i_1 ∈ range 2, (kk s k (ed k (i * 2 + b)) * if ed k (i * 2 + b) = ed k (x * 2 + i_1) then bb (x * 2 + i_1) * a ((x * 2 + i_1) / 2) else 0) * …
  refine sum_congr rfl fun j _ => sum_congr rfl fun c hc => ?_
  --> j : ℕ;  x✝ : j ∈ range NC;  c : ℕ;  hc : c ∈ range 2
  --> ⊢ (a i * a j * if ed k (i * 2 + b) = ed k (j * 2 + c) then … * bb (j * 2 + c) else 0) = (kk s k (ed k (i * 2 + b)) * if ed k (i * 2 + b) = ed k (j * 2 + c) then bb (j * 2 + c) * a ((j * 2 + c) / 2) else 0) * …
  rw [mem_range] at hc; rw [show (j*2+c)/2=j by omega,show (i*2+b)/2=i by omega]; /-> hc : c < 2  ⊢ … = (kk s k (ed k (i * 2 + b)) * if ed k (i * 2 + b) = ed k (j * 2 + c) then bb (j * 2 + c) * a j else 0) * (bb (i * 2 + b) * a i) -/ split_ifs <;> ring
lemma hpos (H : Facts) {c} (h : c<NC) : 0<hh c := H.2.1.1 c (by omega)
lemma tree (H : Facts) (M : ℝ → ℝ → ℝ → ℝ → ℝ) (A : ∀ a b c h, 0<h → M a b c h=∑ i ∈ range 2, ∑ j ∈ range 2, ∑ k ∈ range 2, M (a+i*(h/2)) (b+j*(h/2)) (c+k*(h/2)) (h/2)) : ∑ c ∈ range NC, M (lo c 0) (lo c 1) (lo c 2) (hh c)=M (-64) (-64) 0 128 := by
  obtain ⟨p,n,c,g,r,r0,r1,r2⟩ := H.2.1
  --> p : ∀ c < NC + NI, 0 < hh c;  n : NC + NI = NI * 8 + 1
  --> c : ∀ t < NI * 8, ch t < NI * 8 ∧ chi (ch t) = t
  --> g : ∀ n < NI, ∀ t < 8, hh (ch (n * 8 + t)) = hh (NC + n) / 2 ∧ ∀ k < 3, lo (ch (n * 8 + t)) k = lo (NC + n) k + ↑(t / 2 ^ k % 2) * (hh (NC + n) / 2)
  --> r : hh (NI * 8) = 128;  r0 : lo (NI * 8) 0 = -64;  r1 : lo (NI * 8) 1 = -64;  r2 : lo (NI * 8) 2 = 0
  let m c := M (lo c 0) (lo c 1) (lo c 2) (hh c)
  have inj : Set.InjOn ch (range (NI*8)) := fun a ha b hb e => by rw [←(c a (mem_range.1 ha)).2,e,(c b (mem_range.1 hb)).2]
  have im : (range (NI*8)).image ch=range (NI*8) := eq_of_subset_of_card_le (image_subset_iff.2 fun t h => mem_range.2 (c t (mem_range.1 h)).1) (card_image_of_injOn inj).ge
  have a : ∑ t ∈ range (NI*8), m t=∑ i ∈ range NI, m (NC+i) := by
    rw [←im,sum_image inj,sblk]; refine sum_congr rfl fun i hi => ?_
    --> i : ℕ;  hi : i ∈ range NI  ⊢ ∑ a ∈ range 8, m (ch (i * 8 + a)) = m (NC + i)
    rw [mem_range] at hi
    --> hi : i < NI
    have a t h := (g i hi t h).1; have b t h := (g i hi t h).2
    --> a : ∀ t < 8, hh (ch (i * 8 + t)) = hh (NC + i) / 2
    --> b : ∀ t < 8, ∀ k < 3, lo (ch (i * 8 + t)) k = lo (NC + i) k + ↑(t / 2 ^ k % 2) * (hh (NC + i) / 2)
    simp only [m]; rw [A _ _ _ _ (p (NC+i) (by omega))]
    --> ⊢ ∑ x ∈ range 8, M (lo (ch (i * 8 + x)) 0) (lo (ch (i * 8 + x)) 1) (lo (ch (i * 8 + x)) 2) (hh (ch (i * 8 + x))) = ∑ i_1 ∈ range 2, ∑ j ∈ range 2, ∑ k ∈ range 2, M (lo (NC + i) 0 + ↑i_1 * (hh (NC + i) / 2)) (lo (NC + i) 1 + ↑j * (hh (NC + i) / 2)) (lo (NC + i) 2 + ↑k * (hh (NC + i) / 2)) (hh (NC + i) / 2)
    simp (disch:=omega) only [sum_range_succ,sum_range_zero,a,b]; norm_num; ring
  have b := sum_range_add m NC NI
  --> b : ∑ x ∈ range (NC + NI), m x = ∑ x ∈ range NC, m x + ∑ x ∈ range NI, m (NC + x)
  rw [n,sum_range_succ] at b
  --> b : ∑ x ∈ range (NI * 8), m x + m (NI * 8) = ∑ x ∈ range NC, m x + ∑ x ∈ range NI, m (NC + x)
  have : m (NI*8)=M (-64) (-64) 0 128 := by simp only [m,r,r0,r1,r2]
  change ∑ c ∈ range NC, m c=_; /-> ⊢ ∑ c ∈ range NC, m c = M (-64) (-64) 0 128 -/ linarith
end Z
end
noncomputable section
open Finset Numerics
namespace Z
def fr (x : Space) := √(‖x‖^2+0.0064)
lemma frp (x) : 0<fr x := by unfold fr; /-> ⊢ 0 < √(‖x‖ ^ 2 + 64e-4) -/ positivity
lemma fr2 (x) : fr x^2=‖x‖^2+0.0064 := Real.sq_sqrt (by positivity)
lemma frn (x) : ‖x‖<fr x := Real.lt_sqrt_of_sq_lt (by linarith)
lemma frs : ContDiff ℝ (⊤:ℕ∞) fr := ((contDiff_norm_sq ℝ).add contDiff_const).sqrt fun x => by positivity
@[fun_prop] lemma frc : Continuous fr := frs.continuous
lemma frl (p d) : |fr (p+d)-fr p|≤‖d‖ := by
  have K p d : fr (p+d)≤fr p+‖d‖ := Real.sqrt_le_iff.2 ⟨by linarith [frp p,norm_nonneg d],by nlinarith [fr2 p,frn p,norm_nonneg d,pow_le_pow_left₀ (norm_nonneg _) (norm_add_le p d) 2]⟩
  have := K (p+d) (-d); simp at this
  --> this : fr p ≤ fr (p + d) + ‖d‖
  rw [abs_le]; /-> ⊢ -‖d‖ ≤ fr (p + d) - fr p ∧ fr (p + d) - fr p ≤ ‖d‖ -/ constructor <;> linarith [K p d]
lemma n2E (x y z) : n2 x y z=‖pt x y z‖^2 := by rw [EuclideanSpace.norm_sq_eq]; /-> ⊢ n2 x y z = ∑ i, ‖(pt x y z).ofLp i‖ ^ 2 -/ simp [pt,n2,Fin.sum_univ_three,pow_two]
lemma ffE (x y z) : ff x y z=fr (pt x y z) := by rw [fr,←n2E]; /-> ⊢ ff x y z = √(n2 x y z + 64e-4) -/ rfl
lemma pts (x y z a b c) : pt (x-a) (y-b) (z-c)=pt x y z-pt a b c := by ext i; /-> i : Fin 3  ⊢ (pt (x - a) (y - b) (z - c)).ofLp i = (pt x y z - pt a b c).ofLp i -/ fin_cases i <;> rfl
lemma pta (x y z a b c) : pt (x+a) (y+b) (z+c)=pt x y z+pt a b c := by ext i; /-> i : Fin 3  ⊢ (pt (x + a) (y + b) (z + c)).ofLp i = (pt x y z + pt a b c).ofLp i -/ fin_cases i <;> rfl
lemma ptm (x y z a) : pt (a*x) (a*y) (a*z)=a•pt x y z := by ext i; /-> i : Fin 3  ⊢ (pt (a * x) (a * y) (a * z)).ofLp i = (a • pt x y z).ofLp i -/ fin_cases i <;> rfl
lemma pte (x : Space) : pt (x 0) (x 1) (x 2)=x := by ext i; fin_cases i <;> rfl
lemma inE (x y : Space) : inner ℝ x y=x 0*y 0+x 1*y 1+x 2*y 2 := by simp [PiLp.inner_apply,Fin.sum_univ_three,mul_comm]
def tq (x y : Space) := ‖x-y‖^2/(fr x+fr y)^2
lemma rat1 (x y) : ‖x-y‖/(fr x+fr y)<1 := (div_lt_one (add_pos (frp _) (frp _))).2 (by linarith [frn x,frn y,norm_sub_le x y])
lemma tq1 (x y) : 0≤1-tq x y := by
  have := frp x; have := frp y
  --> this✝ : 0 < fr x;  this : 0 < fr y
  rw [tq,←div_pow,sub_nonneg]; /-> ⊢ (‖x - y‖ / (fr x + fr y)) ^ 2 ≤ 1 -/ exact pow_le_one₀ (by positivity) (rat1 x y).le
def Ke (x y) := pp (1-tq x y)
lemma Ksym (x y) : Ke x y=Ke y x := by simp only [Ke,tq,norm_sub_rev x,add_comm]
lemma pcs (H : Facts) : 0≤pc 0 ∧ 0≤pc 1 ∧ 0≤pc 2 ∧ 0≤pc 3 ∧ 0≤pc 4 := by refine ⟨?_,?_,?_,?_,?_⟩ <;> exact H.1.2.1 _ (by omega)
lemma Kle (H : Facts) {x y} (h : x≠y) : Ke x y≤(fr x+fr y)/‖x-y‖ := by
  obtain ⟨_,_,_,_,_⟩ := pcs H
  --> left✝³ : 0 ≤ pc 0;  left✝² : 0 ≤ pc 1;  left✝¹ : 0 ≤ pc 2;  left✝ : 0 ≤ pc 3;  right✝ : 0 ≤ pc 4
  have := frp x; have := frp y; have := norm_sub_pos_iff.2 h
  --> this✝¹ : 0 < fr x;  this✝ : 0 < fr y;  this : 0 < ‖x - y‖
  have n : (0:ℝ)<NG := Nat.cast_pos.2 H.1.1
  have q := tq1 x y; rw [tq,←div_pow] at q
  --> q : 0 ≤ 1 - (‖x - y‖ / (fr x + fr y)) ^ 2
  rw [Ke,tq,←div_pow,←one_div_div ‖x-y‖]
  --> ⊢ pp (1 - (‖x - y‖ / (fr x + fr y)) ^ 2) ≤ 1 / (‖x - y‖ / (fr x + fr y))
  have l := rat1 x y; have p : 0<‖x-y‖/(fr x+fr y) := by positivity
  --> l : ‖x - y‖ / (fr x + fr y) < 1
  generalize ‖x-y‖/(fr x+fr y)=s at *
  --> s : ℝ;  q : 0 ≤ 1 - s ^ 2;  l : s < 1;  p : 0 < s  ⊢ pp (1 - s ^ 2) ≤ 1 / s
  rw [le_div_iff₀ p]
  --> ⊢ pp (1 - s ^ 2) * s ≤ 1
  refine le_trans ?_ (H.1.2.2.1 ⌊s*NG⌋₊ ((Nat.floor_lt (by positivity)).2 (by nlinarith)))
  --> ⊢ pp (1 - s ^ 2) * s ≤ pp (1 - (↑⌊s * ↑NG⌋₊ / ↑NG) ^ 2) * ((↑⌊s * ↑NG⌋₊ + 1) / ↑NG)
  have a : 1-s^2≤1-((⌊s*NG⌋₊:ℝ)/NG)^2 := by gcongr; /-> ⊢ ↑⌊s * ↑NG⌋₊ / ↑NG ≤ s -/ exact (div_le_iff₀ n).2 (Nat.floor_le (by positivity))
  have b := (le_div_iff₀ n).2 (Nat.lt_floor_add_one (s*NG)).le
  --> b : s ≤ (↑⌊s * ↑NG⌋₊ + 1) / ↑NG
  generalize 1-s^2=v at *; generalize 1-((⌊s*NG⌋₊:ℝ)/NG)^2=w at *
  --> v : ℝ;  q : 0 ≤ v;  w : ℝ;  a : v ≤ w  ⊢ pp v * s ≤ pp w * ((↑⌊s * ↑NG⌋₊ + 1) / ↑NG)
  have := q.trans a
  --> this : 0 ≤ w
  unfold pp; /-> ⊢ (pc 0 + v * (pc 1 + v * (pc 2 + v * v * v * (pc 3 + pc 4 * v)))) * s ≤ (pc 0 + w * (pc 1 + w * (pc 2 + w * w * w * (pc 3 + pc 4 * w)))) * ((↑⌊s * ↑NG⌋₊ + 1) / ↑NG) -/ gcongr
section
variable {ι : Type} {S : Finset ι} {K L : ι → ι → ℝ}
def Ps (S : Finset ι) (K : ι → ι → ℝ) := ∀ c : ι → ℝ, 0≤∑ i ∈ S, ∑ j ∈ S, c i*c j*K i j
lemma Ps.eq (h : Ps S K) (e : ∀ i j, K i j=L i j) : Ps S L := by rwa [←funext₂ e]
lemma Ps.add (h : Ps S K) (g : Ps S L) : Ps S fun i j => K i j+L i j := fun c => by simpa only [mul_add,sum_add_distrib] using add_nonneg (h c) (g c)
lemma Ps.v (h : Ps S K) (a : ι → ℝ) : Ps S fun i j => a i*a j*K i j := fun c => (h fun i => c i*a i).trans_eq (sum_congr rfl fun _ _ => sum_congr rfl fun _ _ => by ring)
lemma Ps.cau (h : Ps S K) (f : ι → ℝ) (p : ∀ i, 0<f i) : Ps S fun i j => K i j/(f i+f j) := fun c => by
  --> ⊢ 0 ≤ ∑ i ∈ S, ∑ j ∈ S, c i * c j * (fun i j => K i j / (f i + f j)) i j
  have n i j : -(f i+f j)<0 := by linarith [p i,p j]
  have I i j := (integrableOn_exp_mul_Ioi (n i j) 0).const_mul (c i*c j*K i j)
  --> I : ∀ (i j : ι), Integrable (fun x => c i * c j * K i j * Real.exp (-(f i + f j) * x)) (volume.restrict (Set.Ioi 0))
  have : 0≤∫ t in Set.Ioi (0:ℝ), ∑ i ∈ S, ∑ j ∈ S, c i*c j*K i j*Real.exp (-(f i+f j)*t) := MeasureTheory.integral_nonneg fun t => (h fun i => c i*Real.exp (-f i*t)).trans_eq (sum_congr rfl fun _ _ => sum_congr rfl fun _ _ => by rw [neg_add,add_mul,Real.exp_add]; /-> t : ℝ;  x✝³ : ι;  x✝² : x✝³ ∈ S;  x✝¹ : ι;  x✝ : x✝¹ ∈ S  ⊢ c x✝³ * Real.exp (-f x✝³ * t) * (c x✝¹ * Real.exp (-f x✝¹ * t)) * K x✝³ x✝¹ = c x✝³ * c x✝¹ * K x✝³ x✝¹ * (Real.exp (-f x✝³ * t) * Real.exp (-f x✝¹ * t)) -/ ring)
  refine this.trans_eq ?_
  --> ⊢ ∫ (t : ℝ) in Set.Ioi 0, ∑ i ∈ S, ∑ j ∈ S, c i * c j * K i j * Real.exp (-(f i + f j) * t) = …
  rw [MeasureTheory.integral_finset_sum _ fun i _ => MeasureTheory.integrable_finset_sum _ fun j _ => I i j]; refine sum_congr rfl fun i _ => ?_
  --> i : ι;  x✝ : i ∈ S
  --> ⊢ ∫ (a : ℝ) in Set.Ioi 0, ∑ i_1 ∈ S, c i * c i_1 * K i i_1 * Real.exp (-(f i + f i_1) * a) = …
  rw [MeasureTheory.integral_finset_sum _ fun j _ => I i j]; refine sum_congr rfl fun j _ => ?_
  --> j : ι;  x✝ : j ∈ S  ⊢ ∫ (a : ℝ) in Set.Ioi 0, c i * c j * K i j * Real.exp (-(f i + f j) * a) = …
  rw [MeasureTheory.integral_const_mul,integral_exp_mul_Ioi (n i j),neg_div_neg_eq]; /-> ⊢ c i * c j * K i j * (Real.exp (-(f i + f j) * 0) / (f i + f j)) = … -/ simp [div_eq_mul_inv,mul_assoc]
lemma Kps (H : Facts) (S) (x : ι → Space) : Ps S fun i j => Ke (x i) (x j) := by
  have Q {K} (h : Ps S K) : Ps S fun i j => (1-tq (x i) (x j))*K i j := by
    have a := ((h.add h).cau _ fun i => frp (x i)).cau _ fun i => frp (x i)
    --> a : Ps S fun i j => (K i j + K i j) / (fr (x i) + fr (x j)) / (fr (x i) + fr (x j))
    refine (((((a.v fun i => fr (x i)).add (a.v (x · 0))).add (a.v (x · 1))).add (a.v (x · 2))).add (a.v fun _ => 0.08)).eq fun i j => ?_
    --> i j : ι  ⊢ (long)
    have := frp (x i); have := frp (x j)
    --> this✝ : 0 < fr (x i);  this : 0 < fr (x j)  ⊢ (long)
    have e y : ‖y‖^2=fr y^2-0.0064 := by linarith [fr2 y]
    rw [tq,norm_sub_sq_real,inE,e,e]; field_simp; /-> ⊢ K i j * (1 + 1) * (fr (x i) * fr (x j) + (x i).ofLp 0 * (x j).ofLp 0 + (x i).ofLp 1 * (x j).ofLp 1 + (x i).ofLp 2 * (x j).ofLp 2 + 8e-2 ^ 2) = K i j * ((fr (x i) + fr (x j)) ^ 2 - (fr (x i) ^ 2 - 64e-4 - 2 * ((x i).ofLp 0 * (x j).ofLp 0 + (x i).ofLp 1 * (x j).ofLp 1 + (x i).ofLp 2 * (x j).ofLp 2) + (fr (x j) ^ 2 - 64e-4))) -/ ring
  have C {a : ℝ} (h : 0≤a) : Ps S fun _ _ => a := fun c => by simp only [←sum_mul,←mul_sum]; /-> a : ℝ;  h : 0 ≤ a;  c : ι → ℝ  ⊢ 0 ≤ ((∑ i ∈ S, c i) * ∑ i ∈ S, c i) * a -/ exact mul_nonneg (mul_self_nonneg _) h
  --> C : ∀ {a : ℝ}, 0 ≤ a → Ps S fun x x_1 => a
  obtain ⟨a,b,c,d,e⟩ := pcs H
  --> a : 0 ≤ pc 0;  b : 0 ≤ pc 1;  c : 0 ≤ pc 2;  d : 0 ≤ pc 3;  e : 0 ≤ pc 4
  exact ((C a).add (Q ((C b).add (Q ((C c).add (Q (Q (Q ((C d).add (Q (C e))))))))))).eq fun i j => by simp only [Ke,pp]; /-> i j : ι  ⊢ pc 0 + (1 - tq (x i) (x j)) * (pc 1 + (1 - tq (x i) (x j)) * (pc 2 + (1 - tq (x i) (x j)) * ((1 - tq (x i) (x j)) * ((1 - tq (x i) (x j)) * (pc 3 + (1 - tq (x i) (x j)) * pc 4))))) = pc 0 + (1 - tq (x i) (x j)) * (pc 1 + (1 - tq (x i) (x j)) * (pc 2 + (1 - tq (x i) (x j)) * (1 - tq (x i) (x j)) * (1 - tq (x i) (x j)) * (pc 3 + pc 4 * (1 - tq (x i) (x j))))) -/ ring
end
def sr (i : ℕ × ℕ) := pt (sy i.1 0) (sy i.1 1) (sg i.2*sy i.1 2)
def SS := range NQ ×ˢ range 2
def Ur (x) := ∑ i ∈ SS, sc i.1*Ke x (sr i)
lemma scp (H : Facts) {i} (h : i∈SS) : 0 ≤ sc i.1 := H.1.2.2.2 _ (mem_range.1 (mem_product.1 h).1)
lemma UUE (x y z) : UU x y z=Ur (pt x y z) := by simp only [UU,Ur,SS,sum_product,Ke,tq,sr,sf,n2E,ffE,pts]; refine sum_congr rfl fun i _ => sum_congr rfl fun b _ => ?_; congr 6; simp only [←ffE,ff,sg]; /-> i : ℕ;  x✝¹ : i ∈ range NQ;  b : ℕ;  x✝ : b ∈ range 2  ⊢ √(sy i 0 * sy i 0 + sy i 1 * sy i 1 + sy i 2 * sy i 2 + 64e-4) = √(sy i 0 * sy i 0 + sy i 1 * sy i 1 + (if b = 0 then -1 else 1) * sy i 2 * ((if b = 0 then -1 else 1) * sy i 2) + 64e-4) -/ split_ifs <;> simp
@[fun_prop] lemma Urc : Continuous Ur := by
  have this (y : Space) : Continuous (tq · y) := Continuous.div (by fun_prop) (by fun_prop) fun x => (pow_pos (add_pos (frp _) (frp _)) 2).ne'
  have p : Continuous pp := by unfold pp; /-> ⊢ Continuous fun q => pc 0 + q * (pc 1 + q * (pc 2 + q * q * q * (pc 3 + pc 4 * q))) -/ fun_prop
  exact continuous_finset_sum _ fun i _ => continuous_const.mul (p.comp (continuous_const.sub (this _)))
def CC := 17*mu-(∑ i ∈ SS, sc i.1*Ur (sr i))/2-17*pp 1/2
lemma pair (H : Facts) (x : Cf 17) (h : ∀ i j, i≠j → x i≠x j) : ∑ i, (Ur (x i)-mu)+CC≤∑ i, fr (x i)*∑ j, 1/‖x i-x j‖ := by
  have a := Kps H (univ.disjSum SS) (Sum.elim x sr) (Sum.elim (fun _ => -1) (sc ·.1))
  --> a : 0 ≤ ∑ i ∈ univ.disjSum SS, ∑ j ∈ univ.disjSum SS, Sum.elim (fun x => -1) (fun x => sc x.1) i * Sum.elim (fun x => -1) (fun x => sc x.1) j * (fun i j => Ke (Sum.elim x sr i) (Sum.elim x sr j)) i j
  simp only [sum_disjSum,Sum.elim_inl,Sum.elim_inr,sum_add_distrib] at a
  --> a : 0 ≤ ∑ x_1, ∑ x_2, -1 * -1 * Ke (x x_1) (x x_2) + ∑ x_1 ∈ SS, ∑ x_2, sc x_1.1 * -1 * Ke (sr x_1) (x x_2) + (∑ x_1, ∑ x_2 ∈ SS, -1 * sc x_2.1 * Ke (x x_1) (sr x_2) + ∑ x ∈ SS, ∑ x_1 ∈ SS, sc x.1 * sc x_1.1 * Ke (sr x) (sr x_1))
  rw [sum_comm (s:=SS) (t:=univ)] at a
  --> a : 0 ≤ … + ∑ y, ∑ x_1 ∈ SS, sc x_1.1 * -1 * Ke (sr x_1) (x y) + …
  simp only [Ksym (sr _) (x _),neg_mul,mul_neg,one_mul,mul_one,neg_neg,sum_neg_distrib,mul_assoc,←mul_sum] at a
  --> a : 0 ≤ ∑ x_1, ∑ x_2, Ke (x x_1) (x x_2) + -∑ x_1, ∑ x_2 ∈ SS, sc x_2.1 * Ke (x x_1) (sr x_2) + (-∑ x_1, ∑ x_2 ∈ SS, sc x_2.1 * Ke (x x_1) (sr x_2) + ∑ x ∈ SS, sc x.1 * ∑ i ∈ SS, sc i.1 * Ke (sr x) (sr i))
  have b i j : Ke (x i) (x j)≤fr (x i)*(1/‖x i-x j‖)+fr (x j)*(1/‖x j-x i‖)+if i=j then pp 1 else 0 := by
    split_ifs with e
    --> e : i = j  ⊢ Ke (x i) (x j) ≤ fr (x i) * (1 / ‖x i - x j‖) + fr (x j) * (1 / ‖x j - x i‖) + pp 1
    · simp [e,Ke,tq]
    --> e : ¬i = j  ⊢ Ke (x i) (x j) ≤ fr (x i) * (1 / ‖x i - x j‖) + fr (x j) * (1 / ‖x j - x i‖) + 0
    · exact (Kle H (h i j e)).trans_eq (by rw [norm_sub_rev (x j)]; /-> ⊢ (fr (x i) + fr (x j)) / ‖x i - x j‖ = fr (x i) * (1 / ‖x i - x j‖) + fr (x j) * (1 / ‖x i - x j‖) + 0 -/ ring)
  have c := sum_le_sum fun i (_ : i∈univ) => sum_le_sum fun j (_ : j∈univ) => b i j
  --> c : ∑ i, ∑ i_1, Ke (x i) (x i_1) ≤ ∑ i, ∑ i_1, (fr (x i) * (1 / ‖x i - x i_1‖) + fr (x i_1) * (1 / ‖x i_1 - x i‖) + if i = i_1 then pp 1 else 0)
  simp only [sum_add_distrib] at c
  --> c : ∑ i, ∑ i_1, Ke (x i) (x i_1) ≤ ∑ x_1, ∑ x_2, fr (x x_1) * (1 / ‖x x_1 - x x_2‖) + ∑ x_1, ∑ x_2, fr (x x_2) * (1 / ‖x x_2 - x x_1‖) + ∑ x, ∑ x_1, if x = x_1 then pp 1 else 0
  rw [sum_comm (f:=fun i j => fr (x j)*(1/‖x j-x i‖))] at c
  --> c : ∑ i, ∑ i_1, Ke (x i) (x i_1) ≤ … + ∑ y, ∑ x_1, fr (x y) * (1 / ‖x y - x x_1‖) + …
  simp only [←mul_sum,sum_ite_eq,mem_univ,if_true,sum_const,card_fin,nsmul_eq_mul,CC,Ur,sum_sub_distrib,Nat.cast_ofNat] at c ⊢
  --> c : ∑ i, ∑ i_1, Ke (x i) (x i_1) ≤ ∑ x_1, fr (x x_1) * ∑ i, 1 / ‖x x_1 - x i‖ + ∑ x_1, fr (x x_1) * ∑ i, 1 / ‖x x_1 - x i‖ + 17 * pp 1
  --> ⊢ ∑ x_1, ∑ i ∈ SS, sc i.1 * Ke (x x_1) (sr i) - 17 * mu + (17 * mu - (∑ i ∈ SS, sc i.1 * ∑ i_1 ∈ SS, sc i_1.1 * Ke (sr i) (sr i_1)) / 2 - 17 * pp 1 / 2) ≤ …
  linarith
lemma invb {F f r n l : ℝ} (n0 : 0≤n) (nr : n≤r) (rf : r<f) (a : |F-f|≤n) (e : F^2=f^2+2*l+n^2) : -(r*r/(2*f^3))≤1/F-1/f+l/f^3 ∧ 1/F-1/f+l/f^3≤r*r/(f*f*(f-r)) ∧ |1/F-1/f|≤r/(f*(f-r)) := by
  have r0 := n0.trans nr; have f0 := r0.trans_lt rf; have g := sub_pos.2 rf
  --> r0 : 0 ≤ r;  f0 : 0 < f;  g : 0 < f - r
  have b : f-r≤F := by linarith [(abs_le.1 a).1]
  have F0 := g.trans_le b
  --> F0 : 0 < F
  have s : (F-f)^2≤n^2 := sq_le_sq' (abs_le.1 a).1 (abs_le.1 a).2
  have t : n^2≤r*r := by nlinarith
  have : 1/F-1/f+l/f^3=(F-f)^2/(f*f*F)-(n^2-(F-f)^2)/(2*f^3) := by
    rw [show l=(F^2-f^2-n^2)/2 by linarith]; field_simp; /-> ⊢ f ^ 2 * (f - F) * 2 + F * (F ^ 2 - f ^ 2 - n ^ 2) = f * 2 * (F - f) ^ 2 - F * (n ^ 2 - (F - f) ^ 2) -/ ring
  rw [this]; refine ⟨?_,?_,?_⟩
  --> ⊢ -(r * r / (2 * f ^ 3)) ≤ (F - f) ^ 2 / (f * f * F) - (n ^ 2 - (F - f) ^ 2) / (2 * f ^ 3)
  · rw [←zero_sub]; gcongr ?_-?_/_; positivity; /-> ⊢ n ^ 2 - (F - f) ^ 2 ≤ r * r -/ linarith [sq_nonneg (F-f)]
  --> ⊢ (F - f) ^ 2 / (f * f * F) - (n ^ 2 - (F - f) ^ 2) / (2 * f ^ 3) ≤ r * r / (f * f * (f - r))
  · refine (sub_le_self _ (div_nonneg (by linarith) (by positivity))).trans ?_
    --> ⊢ (F - f) ^ 2 / (f * f * F) ≤ r * r / (f * f * (f - r))
    gcongr; /-> ⊢ (F - f) ^ 2 ≤ r * r -/ linarith
  --> ⊢ |1 / F - 1 / f| ≤ r / (f * (f - r))
  · rw [show 1/F-1/f=(f-F)/(f*F) by field_simp,abs_div,abs_sub_comm,abs_of_pos (mul_pos f0 F0)]; gcongr; /-> ⊢ |F - f| ≤ r -/ linarith
def Gv (p y : Space) := (tq p y*(fr p+fr y)/fr p-1)•p+y
lemma inb (G : Space) {d : Space} {r} (h : ‖d‖≤r) : |inner ℝ G d|≤‖G‖*r := (abs_real_inner_le_norm _ _).trans (by gcongr)
lemma mulb {a b A B : ℝ} (h : |a|≤A) (g : |b|≤B) : -(A*B)≤a*b := (abs_le.1 (by rw [abs_mul]; exact mul_le_mul h g (abs_nonneg _) ((abs_nonneg _).trans h))).1
lemma qmin (p y d : Space) {r} (h : ‖d‖≤r) (rf : r<fr p) : 2/(fr p+fr y)^2*inner ℝ (Gv p y) d-qe (fr p+fr y) (tq p y) ‖Gv p y‖ r≤tq p y-tq (p+d) y := by
  have f0 := frp p; have y0 := frp y; have F0 := frp (p+d); have r0 := (norm_nonneg _).trans h
  --> f0 : 0 < fr p;  y0 : 0 < fr y;  F0 : 0 < fr (p + d);  r0 : 0 ≤ r
  have l := abs_le.1 (frl p d)
  --> l : -‖d‖ ≤ fr (p + d) - fr p ∧ fr (p + d) - fr p ≤ ‖d‖
  have t0 : 0≤tq p y := by unfold tq; /-> ⊢ 0 ≤ ‖p - y‖ ^ 2 / (fr p + fr y) ^ 2 -/ positivity
  have N : 2*inner ℝ (Gv p y) d-(1-tq p y)*r^2≤(tq p y-tq (p+d) y)*(fr (p+d)+fr y)^2 := by
    have a x : tq x y*(fr x+fr y)^2=‖x-y‖^2 := div_mul_cancel₀ _ (by have := frp x; /-> x : Space;  this : 0 < fr x  ⊢ (fr x + fr y) ^ 2 ≠ 0 -/ positivity)
    have b : inner ℝ p d=(fr (p+d)^2-fr p^2-‖d‖^2)/2 := by rw [fr2,fr2,norm_add_sq_real]; /-> ⊢ inner ℝ p d = (‖p‖ ^ 2 + 2 * inner ℝ p d + ‖d‖ ^ 2 + 64e-4 - (‖p‖ ^ 2 + 64e-4) - ‖d‖ ^ 2) / 2 -/ ring
    have : (tq p y-tq (p+d) y)*(fr (p+d)+fr y)^2=2*inner ℝ (Gv p y) d-(1-tq p y)*‖d‖^2+tq p y*fr y/fr p*(‖d‖^2-(fr (p+d)-fr p)^2) := by
      rw [sub_mul,a,add_sub_right_comm,norm_add_sq_real,←a p,inner_sub_left,Gv,inner_add_left,real_inner_smul_left,b]; field_simp; /-> ⊢ fr p * (tq p y * (fr (p + d) + fr y) ^ 2 - (tq p y * (fr p + fr y) ^ 2 + (fr (p + d) ^ 2 - fr p ^ 2 - ‖d‖ ^ 2 - 2 * inner ℝ y d) + ‖d‖ ^ 2)) = (fr (p + d) ^ 2 - fr p ^ 2 - ‖d‖ ^ 2) * (tq p y * (fr p + fr y) - fr p) + fr p * 2 * inner ℝ y d - fr p * ‖d‖ ^ 2 * (1 - tq p y) + tq p y * fr y * (‖d‖ ^ 2 - (fr (p + d) - fr p) ^ 2) -/ ring
    rw [this]; refine le_add_of_le_of_nonneg ?_ (mul_nonneg (by positivity) (sub_nonneg.2 (sq_le_sq' l.1 l.2)))
    --> ⊢ 2 * inner ℝ (Gv p y) d - (1 - tq p y) * r ^ 2 ≤ 2 * inner ℝ (Gv p y) d - (1 - tq p y) * ‖d‖ ^ 2
    have := tq1 p y; /-> this : 0 ≤ 1 - tq p y -/ gcongr
  have a : |(fr p+fr y)-(fr (p+d)+fr y)|≤r := by rw [abs_le]; /-> ⊢ -r ≤ fr p + fr y - (fr (p + d) + fr y) ∧ fr p + fr y - (fr (p + d) + fr y) ≤ r -/ constructor <;> linarith [l.1,l.2]
  have g : 0<fr p+fr y-r := by linarith
  have S0 := add_pos f0 y0; have T0 := add_pos F0 y0
  --> S0 : 0 < fr p + fr y;  T0 : 0 < fr (p + d) + fr y
  generalize fr p+fr y=S at *; generalize fr (p+d)+fr y=T at *
  --> S : ℝ;  g : 0 < S - r;  S0 : 0 < S;  T : ℝ
  --> N : 2 * inner ℝ (Gv p y) d - (1 - tq p y) * r ^ 2 ≤ (tq p y - tq (p + d) y) * T ^ 2;  T0 : 0 < T
  --> a : |S - T| ≤ r  ⊢ 2 / S ^ 2 * inner ℝ (Gv p y) d - qe S (tq p y) ‖Gv p y‖ r ≤ tq p y - tq (p + d) y
  have b : |(S-T)*(1/(S*T*T)+1/(S*S*T))|≤r*(1/(S*(S-r)*(S-r))+1/(S*(S-r)*(S-r))) := by
    have : S-r≤T := by linarith [(abs_le.1 a).2]
    have : S-r≤S := by linarith
    rw [abs_mul,abs_of_pos (a:=_+_) (by positivity)]; /-> ⊢ |S - T| * (1 / (S * T * T) + 1 / (S * S * T)) ≤ … -/ gcongr
  have c := mulb (inb (Gv p y) h) b
  --> c : -(‖Gv p y‖ * r * (r * (1 / (S * (S - r) * (S - r)) + 1 / (S * (S - r) * (S - r))))) ≤ inner ℝ (Gv p y) d * ((S - T) * (1 / (S * T * T) + 1 / (S * S * T)))
  have e : (1-tq p y)*r^2/T^2≤(1-tq p y)*r^2/(S-r)^2 := by have := tq1 p y; gcongr; /-> this : 0 ≤ 1 - tq p y  ⊢ S - r ≤ T -/ linarith [(abs_le.1 a).2]
  rw [←div_le_iff₀ (by positivity)] at N
  --> N : (2 * inner ℝ (Gv p y) d - (1 - tq p y) * r ^ 2) / T ^ 2 ≤ tq p y - tq (p + d) y
  rw [show (S-T)*(1/(S*T*T)+1/(S*S*T))=1/T^2-1/S^2 by field_simp; ring] at c
  --> c : … ≤ inner ℝ (Gv p y) d * (1 / T ^ 2 - 1 / S ^ 2)
  unfold qe; generalize S-r=V at *
  --> V : ℝ;  g : 0 < V
  --> b : |(S - T) * (1 / (S * T * T) + 1 / (S * S * T))| ≤ r * (1 / (S * V * V) + 1 / (S * V * V))
  --> c : -(‖Gv p y‖ * r * (r * (1 / (S * V * V) + 1 / (S * V * V)))) ≤ inner ℝ (Gv p y) d * (1 / T ^ 2 - 1 / S ^ 2)
  --> e : (1 - tq p y) * r ^ 2 / T ^ 2 ≤ (1 - tq p y) * r ^ 2 / V ^ 2
  --> ⊢ 2 / S ^ 2 * inner ℝ (Gv p y) d - (r / V) ^ 2 * (4 * ‖Gv p y‖ / S + (1 - tq p y)) ≤ tq p y - tq (p + d) y
  linear_combination N+2*c+e
lemma tang {a b : ℝ} (ha : 0≤a) (hb : 0≤b) (n : ℕ) : a^(n+1)+(n+1)*a^n*(b-a)≤b^(n+1) := by
  induction n with
  --> ⊢ a ^ (0 + 1) + (↑0 + 1) * a ^ 0 * (b - a) ≤ b ^ (0 + 1)
  | zero => simp
  --> ih : a ^ (n + 1) + (↑n + 1) * a ^ n * (b - a) ≤ b ^ (n + 1)
  --> ⊢ a ^ (n + 1 + 1) + (↑(n + 1) + 1) * a ^ (n + 1) * (b - a) ≤ b ^ (n + 1 + 1)
  | succ n ih => have : 0≤(n+1)*a^n*(b-a)^2 := by positivity
                 push_cast; /-> ⊢ a ^ (n + 1 + 1) + (↑n + 1 + 1) * a ^ (n + 1) * (b - a) ≤ b ^ (n + 1 + 1) -/ linear_combination mul_le_mul_of_nonneg_left ih hb+this
def u0 (p r) := ∑ i ∈ SS, sc i.1*(pp (1-tq p (sr i))-dp (1-tq p (sr i))*qe (fr p+fr (sr i)) (tq p (sr i)) ‖Gv p (sr i)‖ r)
def ug (p) := ∑ i ∈ SS, (sc i.1*dp (1-tq p (sr i))*2/(fr p+fr (sr i))^2)•Gv p (sr i)
lemma umin (H : Facts) (p d : Space) {r} (h : ‖d‖≤r) (rf : r<fr p) : u0 p r+inner ℝ (ug p) d≤Ur (p+d) := by
  rw [u0,ug,sum_inner,←sum_add_distrib]; refine sum_le_sum fun i hi => ?_
  --> i : ℕ × ℕ;  hi : i ∈ SS
  --> ⊢ sc i.1 * (pp (1 - tq p (sr i)) - dp (1 - tq p (sr i)) * qe (fr p + fr (sr i)) (tq p (sr i)) ‖Gv p (sr i)‖ r) + inner ℝ ((sc i.1 * dp (1 - tq p (sr i)) * 2 / (fr p + fr (sr i)) ^ 2) • Gv p (sr i)) d ≤ sc i.1 * Ke (p + d) (sr i)
  obtain ⟨_,_,c,e,f⟩ := pcs H
  --> left✝¹ : 0 ≤ pc 0;  left✝ : 0 ≤ pc 1;  c : 0 ≤ pc 2;  e : 0 ≤ pc 3;  f : 0 ≤ pc 4
  have a := tq1 p (sr i); have b := tq1 (p+d) (sr i)
  --> a : 0 ≤ 1 - tq p (sr i);  b : 0 ≤ 1 - tq (p + d) (sr i)
  have T {x y} (a : 0≤x) (b : 0≤y) : pp x+dp x*(y-x)≤pp y ∧ 0≤dp x := by
    unfold pp dp; refine ⟨?_,by positivity⟩
    --> ⊢ pc 0 + x * (pc 1 + x * (pc 2 + x * x * x * (pc 3 + pc 4 * x))) + (pc 1 + x * (2 * pc 2 + x * x * x * (5 * pc 3 + 6 * pc 4 * x))) * (y - x) ≤ pc 0 + y * (pc 1 + y * (pc 2 + y * y * y * (pc 3 + pc 4 * y)))
    have := add_le_add (add_le_add (mul_le_mul_of_nonneg_left (tang a b 1) c) (mul_le_mul_of_nonneg_left (tang a b 4) e)) (mul_le_mul_of_nonneg_left (tang a b 5) f)
    --> this : pc 2 * (x ^ (1 + 1) + (↑1 + 1) * x ^ 1 * (y - x)) + pc 3 * (x ^ (4 + 1) + (↑4 + 1) * x ^ 4 * (y - x)) + pc 4 * (x ^ (5 + 1) + (↑5 + 1) * x ^ 5 * (y - x)) ≤ pc 2 * y ^ (1 + 1) + pc 3 * y ^ (4 + 1) + pc 4 * y ^ (5 + 1)
    push_cast at this; /-> this : pc 2 * (x ^ 2 + (1 + 1) * x ^ 1 * (y - x)) + pc 3 * (x ^ 5 + (4 + 1) * x ^ 4 * (y - x)) + pc 4 * (x ^ 6 + (5 + 1) * x ^ 5 * (y - x)) ≤ pc 2 * y ^ 2 + pc 3 * y ^ 5 + pc 4 * y ^ 6 -/ linarith
  rw [real_inner_smul_left,Ke]
  --> ⊢ … + sc i.1 * dp (1 - tq p (sr i)) * 2 / (fr p + fr (sr i)) ^ 2 * inner ℝ (Gv p (sr i)) d ≤ sc i.1 * pp (1 - tq (p + d) (sr i))
  linear_combination mul_le_mul_of_nonneg_left (add_le_add (T a b).1 (mul_le_mul_of_nonneg_left (qmin p (sr i) d h rf) (T a b).2)) (scp H hi)
def W0 (x) := (Ur x-mu)/fr x-(1/fr x)^2/8+0.0064*(1/fr x)^4/8
lemma wmin (H : Facts) (p d : Space) {r} (h : ‖d‖≤r) (rf : r<fr p) : wv (fr p) (u0 p r-mu) ‖ug p‖ r+inner ℝ (ug p) d/fr p-co (fr p) (u0 p r-mu)/fr p^3*inner ℝ p d≤W0 (p+d) := by
  obtain ⟨a,b,c⟩ := invb (l:=inner ℝ p d) (norm_nonneg _) h rf (frl p d) (by rw [fr2,fr2,norm_add_sq_real]; /-> ⊢ ‖p‖ ^ 2 + 2 * inner ℝ p d + ‖d‖ ^ 2 + 64e-4 = ‖p‖ ^ 2 + 64e-4 + 2 * inner ℝ p d + ‖d‖ ^ 2 -/ ring)
  --> a : -(r * r / (2 * fr p ^ 3)) ≤ 1 / fr (p + d) - 1 / fr p + inner ℝ p d / fr p ^ 3
  --> b : 1 / fr (p + d) - 1 / fr p + inner ℝ p d / fr p ^ 3 ≤ r * r / (fr p * fr p * (fr p - r))
  --> c : |1 / fr (p + d) - 1 / fr p| ≤ r / (fr p * (fr p - r))
  have M {a b x : ℝ} (k : ℝ) (h : a≤x) (g : x≤b) : min (k*a) (k*b)≤k*x := by
    rw [min_le_iff]; rcases le_total 0 k with c|c; left; nlinarith; right; /-> c : k ≤ 0  ⊢ k * b ≤ k * x -/ nlinarith
  have m := M (co (fr p) (u0 p r-mu)) a b
  --> m : min (co (fr p) (u0 p r - mu) * -(r * r / (2 * fr p ^ 3))) (co (fr p) (u0 p r - mu) * (r * r / (fr p * fr p * (fr p - r)))) ≤ co (fr p) (u0 p r - mu) * (1 / fr (p + d) - 1 / fr p + inner ℝ p d / fr p ^ 3)
  have t := tang (one_div_pos.2 (frp p)).le (one_div_pos.2 (frp (p+d))).le 3
  --> t : (1 / fr p) ^ (3 + 1) + (↑3 + 1) * (1 / fr p) ^ 3 * (1 / fr (p + d) - 1 / fr p) ≤ (1 / fr (p + d)) ^ (3 + 1)
  have s := sq_le_sq' (abs_le.1 c).1 (abs_le.1 c).2
  --> s : (1 / fr (p + d) - 1 / fr p) ^ 2 ≤ (r / (fr p * (fr p - r))) ^ 2
  simp only [wv,W0]; grw [m]; unfold co; push_cast at t
  --> t : (1 / fr p) ^ 4 + (3 + 1) * (1 / fr p) ^ 3 * (1 / fr (p + d) - 1 / fr p) ≤ (1 / fr (p + d)) ^ 4
  --> ⊢ (long)
  linear_combination div_le_div_of_nonneg_right (umin H p d h rf) (frp (p+d)).le+mulb c (inb (ug p) h)+s/8+t/1250
lemma cmin (p d : Space) {r} (h : ‖d‖≤r) : cv ‖p‖ r+cg ‖p‖ r*inner ℝ p d≤ -cap ‖p+d‖ := by
  unfold cv cg; split_ifs with c
  --> c : 1.1 * r < ‖p‖
  --> ⊢ -(1 / ‖p‖ + r * r / (‖p‖ * ‖p‖ * (‖p‖ - r))) + 1 / ‖p‖ ^ 3 * inner ℝ p d ≤ -cap ‖p + d‖
  · have rf : r<‖p‖ := by linarith [norm_nonneg d]
    have l : |‖p+d‖-‖p‖|≤‖d‖ := by simpa using abs_norm_sub_norm_le (p+d) p
    linear_combination (invb (norm_nonneg _) h rf l (norm_add_sq_real p d)).2.1+cap2 (r:=‖p+d‖) (by linarith [(abs_le.1 l).1])
  --> c : ¬1.1 * r < ‖p‖  ⊢ -100000 + 0 * inner ℝ p d ≤ -cap ‖p + d‖
  · linarith [cap1 ‖p+d‖]
def nu (a) := pt (nX a) (nY a) 0
def Wr (x) := II+W0 x-∑ a ∈ range 5, nZ a*cap ‖x-nu a‖
@[fun_prop] lemma Wrc : Continuous Wr := by unfold Wr W0; /-> ⊢ Continuous fun x => II + ((Ur x - mu) / fr x - (1 / fr x) ^ 2 / 8 + 64e-4 * (1 / fr x) ^ 4 / 8) - ∑ a ∈ range 5, nZ a * cap ‖x - nu a‖ -/ fun_prop (disch:=exact fun x => (frp x).ne')
lemma nZp (a) : 0≤nZ a := by unfold nZ; /-> ⊢ 0 ≤ if a = 0 then 3.0 else if a = 1 then 7.0 else if a = 2 then 4.0 else 1.0 -/ split_ifs <;> norm_num
lemma subE (H : Facts) (x y z h L l) : sub x y z h L l= -100000000000 ∨ ∃ (v : ℝ) (G : Space), sub x y z h L l=fin v (G 0) (G 1) (G 2) h L l ∧ ∀ d, ‖d‖≤0.8661*h → v+inner ℝ G d≤Wr (pt x y z+d) := by
  by_cases rf : 0.8661*h<ff x y z
  swap
  --> rf : ¬0.8661 * h < ff x y z
  · exact .inl (if_neg rf)
  --> rf : 0.8661 * h < ff x y z
  let p := pt x y z; let r := 0.8661*h
  refine .inr ⟨II+wv (fr p) (u0 p r-mu) ‖ug p‖ r+∑ a ∈ range 5, nZ a*cv ‖p-nu a‖ r,(fr p)⁻¹•ug p-(co (fr p) (u0 p r-mu)/fr p^3)•p+∑ a ∈ range 5, nZ a•cg ‖p-nu a‖ r•(p-nu a),?_,fun d hd => ?_⟩
  · have a i : fr (sr i)=sf i.1 := by simp only [sr,sf,←ffE,ff,sg]; /-> ⊢ √(sy i.1 0 * sy i.1 0 + sy i.1 1 * sy i.1 1 + (if i.2 = 0 then -1 else 1) * sy i.1 2 * ((if i.2 = 0 then -1 else 1) * sy i.1 2) + 64e-4) = √(sy i.1 0 * sy i.1 0 + sy i.1 1 * sy i.1 1 + sy i.1 2 * sy i.1 2 + 64e-4) -/ split_ifs <;> simp
    have b (v : Space) : ‖v‖^2=n2 (v 0) (v 1) (v 2) := by rw [n2E,pte]
    have c (v : Space) : ‖v‖=√(n2 (v 0) (v 1) (v 2)) := by simp [←b]
    have e x y z : pt x y z 0=x ∧ pt x y z 1=y ∧ pt x y z 2=z := ⟨rfl,rfl,rfl⟩
    simp only [u0,ug,Gv,tq,a,b]
    simp only [c,p,r,←ffE,sr,nu,SS,sum_product,WithLp.ofLp_sum,Finset.sum_apply,PiLp.add_apply,PiLp.sub_apply,PiLp.smul_apply,smul_eq_mul,e,sub_zero,inv_mul_eq_div,sub,rf,if_true,nd]
  --> d : Space;  hd : ‖d‖ ≤ 0.8661 * h
  --> ⊢ II + wv (fr p) (u0 p r - mu) ‖ug p‖ r + ∑ a ∈ range 5, nZ a * cv ‖p - nu a‖ r + inner ℝ ((fr p)⁻¹ • ug p - (co (fr p) (u0 p r - mu) / fr p ^ 3) • p + ∑ a ∈ range 5, nZ a • cg ‖p - nu a‖ r • (p - nu a)) d ≤ Wr (pt x y z + d)
  · have a := wmin H p d hd (ffE x y z ▸ rf)
    --> a : wv (fr p) (u0 p (0.8661 * h) - mu) ‖ug p‖ (0.8661 * h) + inner ℝ (ug p) d / fr p - co (fr p) (u0 p (0.8661 * h) - mu) / fr p ^ 3 * inner ℝ p d ≤ W0 (p + d)
    have b := sum_le_sum fun a (_ : a∈range 5) => mul_le_mul_of_nonneg_left (cmin (p-nu a) d hd) (nZp a)
    --> b : ∑ i ∈ range 5, nZ i * (cv ‖p - nu i‖ (0.8661 * h) + cg ‖p - nu i‖ (0.8661 * h) * inner ℝ (p - nu i) d) ≤ ∑ i ∈ range 5, nZ i * -cap ‖p - nu i + d‖
    simp only [mul_add,sum_add_distrib,mul_neg,sum_neg_distrib,sub_add_eq_add_sub] at b
    --> b : ∑ x ∈ range 5, nZ x * cv ‖p - nu x‖ (0.8661 * h) + ∑ x ∈ range 5, nZ x * (cg ‖p - nu x‖ (0.8661 * h) * inner ℝ (p - nu x) d) ≤ -∑ x ∈ range 5, nZ x * cap ‖p + d - nu x‖
    rw [inner_add_left,inner_sub_left,sum_inner]; simp only [real_inner_smul_left,Wr,p,r] at a b ⊢
    --> a : wv (fr (pt x y z)) (u0 (pt x y z) (0.8661 * h) - mu) ‖ug (pt x y z)‖ (0.8661 * h) + inner ℝ (ug (pt x y z)) d / fr (pt x y z) - co (fr (pt x y z)) (u0 (pt x y z) (0.8661 * h) - mu) / fr (pt x y z) ^ 3 * inner ℝ (pt x y z) d ≤ W0 (pt x y z + d)
    --> b : ∑ x_1 ∈ range 5, nZ x_1 * cv ‖pt x y z - nu x_1‖ (0.8661 * h) + ∑ x_1 ∈ range 5, nZ x_1 * (cg ‖pt x y z - nu x_1‖ (0.8661 * h) * inner ℝ (pt x y z - nu x_1) d) ≤ -∑ x_1 ∈ range 5, nZ x_1 * cap ‖pt x y z + d - nu x_1‖
    --> ⊢ (long)
    linear_combination a+b
lemma Wfar (H : Facts) (x : Space) (h : 64≤‖x‖) : 0≤Wr x := by
  have f := h.trans (frn x).le; have := frp x
  --> f : 64 ≤ fr x;  this : 0 < fr x
  have u : 0≤Ur x := sum_nonneg fun i hi => mul_nonneg (scp H hi) (by obtain ⟨_,_,_,_,_⟩ := pcs H; have := tq1 x (sr i); unfold Ke pp; /-> i : ℕ × ℕ;  hi : i ∈ SS;  left✝³ : 0 ≤ pc 0;  left✝² : 0 ≤ pc 1;  left✝¹ : 0 ≤ pc 2;  left✝ : 0 ≤ pc 3;  right✝ : 0 ≤ pc 4;  this : 0 ≤ 1 - tq x (sr i)  ⊢ 0 ≤ pc 0 + (1 - tq x (sr i)) * (pc 1 + (1 - tq x (sr i)) * (pc 2 + (1 - tq x (sr i)) * (1 - tq x (sr i)) * (1 - tq x (sr i)) * (pc 3 + pc 4 * (1 - tq x (sr i))))) -/ positivity)
  have a : -0.5≤(Ur x-mu)/fr x := by rw [le_div_iff₀ this]; /-> ⊢ -0.5 * fr x ≤ Ur x - mu -/ linarith [H.2.2.2.2.1.1]
  have b : (1/fr x)^2≤(1/64)^2 := by gcongr
  have c a : cap ‖x-nu a‖≤1/50 := by
    have : ‖nu a‖≤10 := le_of_sq_le_sq (by rw [nu,←n2E]; unfold n2 nX nY; split_ifs <;> norm_num) (by norm_num)
    exact one_div_le_one_div_of_le (by norm_num) (le_max_of_le_left (by linarith [norm_sub_norm_le x (nu a)]))
  have d := sum_le_sum fun a (_ : a∈range 5) => mul_le_mul_of_nonneg_left (c a) (nZp a)
  --> d : ∑ i ∈ range 5, nZ i * cap ‖x - nu i‖ ≤ ∑ i ∈ range 5, nZ i * (1 / 50)
  have e : ∑ a ∈ range 5, nZ a*(1/50)≤1 := by norm_num [sum_range_succ,nZ]
  have : 0≤(1/fr x)^4 := by positivity
  unfold Wr W0 II; /-> ⊢ 0 ≤ 2.3428 + ((Ur x - mu) / fr x - (1 / fr x) ^ 2 / 8 + 64e-4 * (1 / fr x) ^ 4 / 8) - ∑ a ∈ range 5, nZ a * cap ‖x - nu a‖ -/ linarith
end Z
end
noncomputable section
open Finset Numerics
namespace Z
lemma subC (H : Facts) {u : Space → ℝ} (uc : Continuous u) (a b c h L l m : ℝ) (p : 0<h) (g : -100000000000 < sub (a+h/2) (b+h/2) (c+h/2) h L l) : m^2*sub (a+h/2) (b+h/2) (c+h/2) h L l≤Cu a b c h fun x => Wr x*u x^2+(L*(u x-m)^2-2*l*m*(u x-m)) := by
  obtain ⟨v,G,e,M⟩ := (subE H _ _ _ h L l).resolve_left g.ne'
  --> v : ℝ;  G : Space
  --> e : sub (a + h / 2) (b + h / 2) (c + h / 2) h L l = fin v (G.ofLp 0) (G.ofLp 1) (G.ofLp 2) h L l
  --> M : ∀ (d : Space), ‖d‖ ≤ 0.8661 * h → v + inner ℝ G d ≤ Wr (pt (a + h / 2) (b + h / 2) (c + h / 2) + d)
  rw [e] at g ⊢; simp only [fin] at g ⊢
  --> g : -100000000000 < if 0 < L + v - (|G.ofLp 0| + |G.ofLp 1| + |G.ofLp 2|) * h / 2 then min 1000 (v - ((v - l) ^ 2 + n2 (G.ofLp 0) (G.ofLp 1) (G.ofLp 2) * h ^ 2 / 12) / (L + v - (|G.ofLp 0| + |G.ofLp 1| + |G.ofLp 2|) * h / 2)) else -100000000000
  --> ⊢ (m ^ 2 * if 0 < L + v - (|G.ofLp 0| + |G.ofLp 1| + |G.ofLp 2|) * h / 2 then min 1000 (v - ((v - l) ^ 2 + n2 (G.ofLp 0) (G.ofLp 1) (G.ofLp 2) * h ^ 2 / 12) / (L + v - (|G.ofLp 0| + |G.ofLp 1| + |G.ofLp 2|) * h / 2)) else -100000000000) ≤ …
  generalize te : L+v-(|G 0|+|G 1|+|G 2|)*h/2=t at g ⊢
  --> t : ℝ;  te : L + v - (|G.ofLp 0| + |G.ofLp 1| + |G.ofLp 2|) * h / 2 = t
  --> g : -100000000000 < if 0 < t then min 1000 (v - … / t) else -100000000000
  --> ⊢ (m ^ 2 * if 0 < t then min 1000 (v - … / t) else -100000000000) ≤ …
  have tp : 0<t := by by_contra c; /-> e : sub (a + h / 2) (b + h / 2) (c✝ + h / 2) h L l = fin v (G.ofLp 0) (G.ofLp 1) (G.ofLp 2) h L l;  M : ∀ (d : Space), ‖d‖ ≤ 0.8661 * h → v + inner ℝ G d ≤ Wr (pt (a + h / 2) (b + h / 2) (c✝ + h / 2) + d);  c : ¬0 < t  ⊢ False -/ simp [c] at g
  rw [if_pos tp]; grw [min_le_right]
  --> ⊢ m ^ 2 * (v - ((v - l) ^ 2 + n2 (G.ofLp 0) (G.ofLp 1) (G.ofLp 2) * h ^ 2 / 12) / t) ≤ Cu a b c h fun x => Wr x * u x ^ 2 + (L * (u x - m) ^ 2 - 2 * l * m * (u x - m))
  let w (x : Space) := v+(G 0*(x 0-(a+h/2))+G 1*(x 1-(b+h/2))+G 2*(x 2-(c+h/2)))
  have q := Cquad (a:=a) (b:=b) (c:=c) (F:=fun x => w x-(w x-l)^2/t) p (v-(v-l)^2/t) (G 0*(1-2*(v-l)/t)) (G 1*(1-2*(v-l)/t)) (G 2*(1-2*(v-l)/t)) (-G 0^2/t) (-G 1^2/t) (-G 2^2/t) (-2*G 0*G 1/t) (-2*G 0*G 2/t) (-2*G 1*G 2/t) fun x y z => by simp [w,pt]; /-> x y z : ℝ  ⊢ (long) -/ ring
  --> q : (Cu a b c h fun x => w x - (w x - l) ^ 2 / t) = v - (v - l) ^ 2 / t + (-G.ofLp 0 ^ 2 / t + -G.ofLp 1 ^ 2 / t + -G.ofLp 2 ^ 2 / t) * h ^ 2 / 12
  refine le_trans (b:=Cu a b c h fun x => m^2*(w x-(w x-l)^2/t)) (le_of_eq (by rw [Cmul,q,n2]; ring)) (Cmono p fun x y z X Y Z => ?_)
  --> x y z : ℝ;  X : |x - (a + h / 2)| ≤ h / 2;  Y : |y - (b + h / 2)| ≤ h / 2
  --> Z : |z - (c + h / 2)| ≤ h / 2
  --> ⊢ m ^ 2 * (w (pt x y z) - (w (pt x y z) - l) ^ 2 / t) ≤ Wr (pt x y z) * u (pt x y z) ^ 2 + (L * (u (pt x y z) - m) ^ 2 - 2 * l * m * (u (pt x y z) - m))
  have S {x : ℝ} (a : |x|≤h/2) := sq_le_sq' (abs_le.1 a).1 (abs_le.1 a).2
  --> S : ∀ {x : ℝ}, |x| ≤ h / 2 → x ^ 2 ≤ (h / 2) ^ 2
  have A := M (pt (x-(a+h/2)) (y-(b+h/2)) (z-(c+h/2))) (le_of_sq_le_sq (by rw [←n2E,n2]; linarith [S X,S Y,S Z,sq_nonneg h]) (by positivity))
  --> A : v + inner ℝ G (pt (x - (a + h / 2)) (y - (b + h / 2)) (z - (c + h / 2))) ≤ Wr (pt (a + h / 2) (b + h / 2) (c + h / 2) + pt (x - (a + h / 2)) (y - (b + h / 2)) (z - (c + h / 2)))
  simp only [←pta,add_sub_cancel,inE] at A
  --> A : v + (G.ofLp 0 * ….ofLp 0 + G.ofLp 1 * (pt (x - (a + h / 2)) (y - (b + h / 2)) (z - (c + h / 2))).ofLp 1 + G.ofLp 2 * (pt (x - (a + h / 2)) (y - (b + h / 2)) (z - (c + h / 2))).ofLp 2) ≤ Wr (pt x y z)
  change w (pt x y z)≤_ at A
  --> A : w (pt x y z) ≤ Wr (pt x y z)
  have B : t≤L+w (pt x y z) := by simp [w,pt]; /-> ⊢ t ≤ L + (v + (G.ofLp 0 * (x - (a + h / 2)) + G.ofLp 1 * (y - (b + h / 2)) + G.ofLp 2 * (z - (c + h / 2)))) -/ linarith [mulb (le_refl |G 0|) X,mulb (le_refl |G 1|) Y,mulb (le_refl |G 2|) Z]
  generalize w (pt x y z)=W at A B ⊢; generalize u (pt x y z)=U
  --> W : ℝ;  A : W ≤ Wr (pt x y z);  B : t ≤ L + W;  U : ℝ
  --> ⊢ m ^ 2 * (W - (W - l) ^ 2 / t) ≤ Wr (pt x y z) * U ^ 2 + (L * (U - m) ^ 2 - 2 * l * m * (U - m))
  have : 0≤t*(U-m)^2+2*m*(W-l)*(U-m)+m^2*((W-l)^2/t) := (by positivity : 0≤(t*(U-m)+m*(W-l))^2/t).trans_eq (by field_simp; /-> ⊢ (t * (U - m) + m * (W - l)) ^ 2 = t * (U - m) * (t * (U - m) + m * (W - l) * 2) + m ^ 2 * (W - l) ^ 2 -/ ring)
  linarith [mul_le_mul_of_nonneg_right A (sq_nonneg U),mul_le_mul_of_nonneg_right B (sq_nonneg (U-m))]
def Ce (F : Space → ℝ) (c) := Cu (lo c 0) (lo c 1) (lo c 2) (hh c) F
lemma cell (H : Facts) {u} (T : Tf u) {c} (hc : c<NC) : Ce u c^2*dd c≤Ce (fun x => Wr x*u x^2) c+0.49984*ep c*Ce (Gr u) c := by
  obtain ⟨e0,-,g⟩ := H.2.2.2.2.1.2 c hc
  --> e0 : 0 ≤ ep c;  g : -100000000 < dd c
  have p := hpos H hc; have uc := T.c
  --> p : 0 < hh c;  uc : Continuous u
  have B x y z h L l : sub x y z h L l≤1000 := by
    rcases subE H x y z h L l with e|⟨v,G,e,-⟩ <;> rw [e]
    --> e : sub x y z h L l = -100000000000  ⊢ -100000000000 ≤ 1000
    · norm_num
    --> v : ℝ;  G : Space;  e : sub x y z h L l = fin v (G.ofLp 0) (G.ofLp 1) (G.ofLp 2) h L l
    --> ⊢ fin v (G.ofLp 0) (G.ofLp 1) (G.ofLp 2) h L l ≤ 1000
    · simp only [fin]; split_ifs; exact min_le_left _ _; /-> h✝ : ¬0 < L + v - (|G.ofLp 0| + |G.ofLp 1| + |G.ofLp 2|) * h / 2  ⊢ -100000000000 ≤ 1000 -/ norm_num
  have K (f F : ℕ → ℕ → ℕ → ℝ) (m : ℝ) (g : -100000000<(∑ i ∈ range 3, ∑ j ∈ range 3, ∑ k ∈ range 3, f i j k)/27) (b : ∀ i j k, f i j k≤1000) (l : ∀ i j k, -100000000000<f i j k → m*f i j k≤F i j k) : m*((∑ i ∈ range 3, ∑ j ∈ range 3, ∑ k ∈ range 3, f i j k)/27)≤(∑ i ∈ range 3, ∑ j ∈ range 3, ∑ k ∈ range 3, F i j k)/3^3 := by
    rw [←mul_div_assoc,show (3:ℝ)^3=27 by norm_num]; simp only [mul_sum]; gcongr with i hi j hj k hk
    --> i : ℕ;  hi : i ∈ range 3;  j : ℕ;  hj : j ∈ range 3;  k : ℕ;  hk : k ∈ range 3
    --> ⊢ m * f i j k ≤ F i j k
    apply l
    --> ⊢ -100000000000 < f i j k
    have := single_le_sum (s:=range 3 ×ˢ range 3 ×ˢ range 3) (f:=fun p => 1000-f p.1 p.2.1 p.2.2) (a:=(i,j,k)) (fun _ _ => sub_nonneg.2 (b ..)) (mem_product.2 ⟨hi,mem_product.2 ⟨hj,hk⟩⟩)
    --> this : 1000 - f (i, j, k).1 (i, j, k).2.1 (i, j, k).2.2 ≤ ∑ x ∈ range 3 ×ˢ range 3 ×ˢ range 3, (1000 - f x.1 x.2.1 x.2.2)
    simp only [sum_product,sum_sub_distrib,sum_const,card_product,card_range,nsmul_eq_mul] at this; push_cast at this; /-> this : 1000 - f i j k ≤ 27 * 1000 - ∑ x ∈ range 3, ∑ x_1 ∈ range 3, ∑ x_2 ∈ range 3, f x x_1 x_2 -/ linarith
  let L := 0.49984*ep c*(3.14/hh c)^2; let m := Ce u c
  have A : m^2*dd c≤Ce (fun x => Wr x*u x^2+(L*(u x-m)^2-2*lam c*m*(u x-m))) c := by
    rw [Ce,Csplit 3 (by omega) (by fun_prop)]; unfold dd at g ⊢; simp only [Nat.cast_ofNat]
    --> g : -100000000 < (∑ i ∈ range 3, ∑ j ∈ range 3, ∑ k ∈ range 3, sub (lo c 0 + ↑i * (hh c / 3) + hh c / 3 / 2) (lo c 1 + ↑j * (hh c / 3) + hh c / 3 / 2) (lo c 2 + ↑k * (hh c / 3) + hh c / 3 / 2) (hh c / 3) (0.49984 * ep c * (3.14 / hh c) ^ 2) (lam c)) / 27
    --> ⊢ m ^ 2 * ((∑ i ∈ range 3, ∑ j ∈ range 3, ∑ k ∈ range 3, sub (lo c 0 + ↑i * (hh c / 3) + hh c / 3 / 2) (lo c 1 + ↑j * (hh c / 3) + hh c / 3 / 2) (lo c 2 + ↑k * (hh c / 3) + hh c / 3 / 2) (hh c / 3) (0.49984 * ep c * (3.14 / hh c) ^ 2) (lam c)) / 27) ≤ (∑ x ∈ range 3, ∑ x_1 ∈ range 3, ∑ x_2 ∈ range 3, Cu (lo c 0 + ↑x * (hh c / 3)) (lo c 1 + ↑x_1 * (hh c / 3)) (lo c 2 + ↑x_2 * (hh c / 3)) (hh c / 3) fun x => …) / 3 ^ 3
    exact K _ _ _ g (fun _ _ _ => B ..) fun i j k g => subC H uc _ _ _ _ _ _ _ (by positivity) g
  have e x : L*(u x-m)^2-2*lam c*m*(u x-m)=L*u x^2+(-2*m*(L+lam c))*u x+m^2*(L+2*lam c) := by ring
  simp (disch:=fun_prop) only [e,Ce,Cadd,Cmul,Ccon p] at A
  --> A : m ^ 2 * dd c ≤ (Cu (lo c 0) (lo c 1) (lo c 2) (hh c) fun x => Wr x * u x ^ 2) + ((L * Cu (lo c 0) (lo c 1) (lo c 2) (hh c) fun x => u x ^ 2) + -2 * m * (L + lam c) * Cu (lo c 0) (lo c 1) (lo c 2) (hh c) u + m ^ 2 * (L + 2 * lam c))
  simp only [L,m,Ce] at A ⊢
  --> A : … ^ 2 * dd c ≤ (Cu (lo c 0) (lo c 1) (lo c 2) (hh c) fun x => Wr x * u x ^ 2) + ((0.49984 * ep c * (3.14 / hh c) ^ 2 * Cu (lo c 0) (lo c 1) (lo c 2) (hh c) fun x => u x ^ 2) + -2 * Cu (lo c 0) (lo c 1) (lo c 2) (hh c) u * (0.49984 * ep c * (3.14 / hh c) ^ 2 + lam c) * Cu (lo c 0) (lo c 1) (lo c 2) (hh c) u + Cu (lo c 0) (lo c 1) (lo c 2) (hh c) u ^ 2 * (0.49984 * ep c * (3.14 / hh c) ^ 2 + 2 * lam c))
  --> ⊢ Cu (lo c 0) (lo c 1) (lo c 2) (hh c) u ^ 2 * dd c ≤ (Cu (lo c 0) (lo c 1) (lo c 2) (hh c) fun x => Wr x * u x ^ 2) + 0.49984 * ep c * Cu (lo c 0) (lo c 1) (lo c 2) (hh c) (Gr u)
  linarith [mul_le_mul_of_nonneg_left (Cpoi (lo c 0) (lo c 1) (lo c 2) p T) e0]
lemma flux (H : Facts) {u} (T : Tf u) (s) (o : s=0 → ∀ x y, u (pt x y 0)=0) (k : Fin 3) : ∑ e ∈ range (ne k), kk s k e*ES k e (fun t => bb t*Ce u (t/2))^2≤∑ c ∈ range NC, hh c^3*(0.49984*(1-ep c))*Ce (Dk k u ·^2) c := by
  let f t := Fa k (lo (t/2) ((k.1+1)%3)) (lo (t/2) ((k.1+2)%3)) (hh (t/2)) u (pl k t)
  let J e := -kk s k e*ES k e (fun t => bb t*Ce u (t/2))
  have ft {a b n i j} (h : fit k a b n i j=1) : bb b*f b= -sg (a%2)*(hh (a/2)/n)^2*Fa k (lo (a/2) ((k.1+1)%3)+i*(hh (a/2)/n)) (lo (a/2) ((k.1+2)%3)+j*(hh (a/2)/n)) (hh (a/2)/n) u (pl k a) := by
    obtain ⟨a,b,c,d,e⟩ := (ite_ne_right_iff.1 (h.trans_ne one_ne_zero)).1
    --> h : fit (↑k) a✝ b✝ n i j = 1;  a : sg (b✝ % 2) = -sg (a✝ % 2);  b : pl (↑k) b✝ = pl (↑k) a✝
    --> c : hh (b✝ / 2) = hh (a✝ / 2) / ↑n
    --> d : lo (b✝ / 2) ((↑k + 1) % 3) = lo (a✝ / 2) ((↑k + 1) % 3) + ↑i * (hh (a✝ / 2) / ↑n)
    --> e : lo (b✝ / 2) ((↑k + 2) % 3) = lo (a✝ / 2) ((↑k + 2) % 3) + ↑j * (hh (a✝ / 2) / ↑n)
    --> ⊢ bb b✝ * f b✝ = -sg (a✝ % 2) * (hh (a✝ / 2) / ↑n) ^ 2 * Fa k (lo (a✝ / 2) ((↑k + 1) % 3) + ↑i * (hh (a✝ / 2) / ↑n)) (lo (a✝ / 2) ((↑k + 2) % 3) + ↑j * (hh (a✝ / 2) / ↑n)) (hh (a✝ / 2) / ↑n) u (pl (↑k) a✝)
    simp only [f,bb]; /-> ⊢ sg (b✝ % 2) * hh (b✝ / 2) ^ 2 * Fa k (lo (b✝ / 2) ((↑k + 1) % 3)) (lo (b✝ / 2) ((↑k + 2) % 3)) (hh (b✝ / 2)) u (pl (↑k) b✝) = … -/ rw [a,b,c,d,e]
  trans ∑ t ∈ range (NC*2), (2*J (ed k t)*(bb t*f t)-2*J (ed k t)*(bb t*Ce u (t/2))-J (ed k t)^2*rr (t/2))
  --> ⊢ … ≤ ∑ t ∈ range (NC * 2), (2 * J (ed (↑k) t) * (bb t * f t) - 2 * J (ed (↑k) t) * (bb t * Ce u (t / 2)) - J (ed (↑k) t) ^ 2 * rr (t / 2))
  · rw [sum_sub_distrib,sum_sub_distrib,esS H k.2 (2*J ·),esS H k.2 (2*J ·),esS H k.2 (J ·^2),←sum_sub_distrib,←sum_sub_distrib]
    --> ⊢ … ≤ ∑ x ∈ range (ne ↑k), (((2 * J x * ES (↑k) x fun x => bb x * f x) - 2 * J x * ES (↑k) x fun x => bb x * Ce u (x / 2)) - J x ^ 2 * ES (↑k) x fun x => rr (x / 2))
    refine sum_le_sum fun e he => le_of_eq ?_
    --> e : ℕ;  he : e ∈ range (ne ↑k)
    --> ⊢ … = ((2 * J e * ES (↑k) e fun x => bb x * f x) - 2 * J e * ES (↑k) e fun x => bb x * Ce u (x / 2)) - J e ^ 2 * ES (↑k) e fun x => rr (x / 2)
    rw [show ES k e (fun t => rr (t/2))=RR k e from rfl]; simp only [J,kk]; split_ifs with c
    swap
    --> c : ¬(cnt (↑k) e = 2 ∨ cnt (↑k) e = 5 ∨ cnt (↑k) e = 1 ∧ s = 0 ∧ ↑k = 2 ∧ pl (↑k) (mem (↑k) 0 e) = 0)
    --> ⊢ 0 * … = ((2 * (-0 * ES (↑k) e fun t => bb t * Ce u (t / 2)) * ES (↑k) e fun x => bb x * f x) - 2 * (-0 * ES (↑k) e fun t => bb t * Ce u (t / 2)) * ES (↑k) e fun t => bb t * Ce u (t / 2)) - (-0 * ES (↑k) e fun t => bb t * Ce u (t / 2)) ^ 2 * RR (↑k) e
    · ring
    --> c : cnt (↑k) e = 2 ∨ cnt (↑k) e = 5 ∨ cnt (↑k) e = 1 ∧ s = 0 ∧ ↑k = 2 ∧ pl (↑k) (mem (↑k) 0 e) = 0
    --> ⊢ 1 / RR (↑k) e * … = ((2 * (-(1 / RR (↑k) e) * ES (↑k) e fun t => bb t * Ce u (t / 2)) * ES (↑k) e fun x => bb x * f x) - 2 * (-(1 / RR (↑k) e) * ES (↑k) e fun t => bb t * Ce u (t / 2)) * ES (↑k) e fun t => bb t * Ce u (t / 2)) - (-(1 / RR (↑k) e) * ES (↑k) e fun t => bb t * Ce u (t / 2)) ^ 2 * RR (↑k) e
    have : ES k e (fun t => bb t*f t)=0 := by
      obtain ⟨a,b⟩ := H.2.2.2.1 k k.2 e (mem_range.1 he)
      --> a : cnt (↑k) e ≠ 2 ∨ fit (↑k) (mem (↑k) 0 e) (mem (↑k) 1 e) 1 0 0 = 1
      --> b : cnt (↑k) e ≠ 5 ∨ ∀ t < 4, fit (↑k) (mem (↑k) 0 e) (mem (↑k) (t + 1) e) 2 (t % 2) (t / 2) = 1
      rcases c with c|c|⟨c,s0,k2,z⟩ <;> simp only [ES,c,sum_range_succ,sum_range_zero]
      --> c : cnt (↑k) e = 2
      --> ⊢ 0 + bb (mem (↑k) 0 e) * f (mem (↑k) 0 e) + bb (mem (↑k) 1 e) * f (mem (↑k) 1 e) = 0
      · rw [ft (a.resolve_left (not_not.2 c))]; /-> ⊢ … + -sg (mem (↑k) 0 e % 2) * (hh (mem (↑k) 0 e / 2) / ↑1) ^ 2 * Fa k (lo (mem (↑k) 0 e / 2) ((↑k + 1) % 3) + ↑0 * (hh (mem (↑k) 0 e / 2) / ↑1)) (lo (mem (↑k) 0 e / 2) ((↑k + 2) % 3) + ↑0 * (hh (mem (↑k) 0 e / 2) / ↑1)) (hh (mem (↑k) 0 e / 2) / ↑1) u (pl (↑k) (mem (↑k) 0 e)) = 0 -/ simp [f,bb]
      --> c : cnt (↑k) e = 5
      --> ⊢ 0 + bb (mem (↑k) 0 e) * f (mem (↑k) 0 e) + bb (mem (↑k) 1 e) * f (mem (↑k) 1 e) + bb (mem (↑k) 2 e) * f (mem (↑k) 2 e) + bb (mem (↑k) 3 e) * f (mem (↑k) 3 e) + bb (mem (↑k) 4 e) * f (mem (↑k) 4 e) = 0
      · have b := b.resolve_left (not_not.2 c)
        --> b : ∀ t < 4, fit (↑k) (mem (↑k) 0 e) (mem (↑k) (t + 1) e) 2 (t % 2) (t / 2) = 1
        rw [ft (b 0 (by omega)),ft (b 1 (by omega)),ft (b 2 (by omega)),ft (b 3 (by omega))]
        simp only [f,bb]; rw [Fsplit _ _ T.c]; norm_num [sum_range_succ]; ring
      --> c : cnt (↑k) e = 1;  s0 : s = 0;  k2 : ↑k = 2;  z : pl (↑k) (mem (↑k) 0 e) = 0
      --> ⊢ 0 + bb (mem (↑k) 0 e) * f (mem (↑k) 0 e) = 0
      · simp only [f,z]; obtain rfl : k=2 := Fin.ext k2
        --> ⊢ 0 + bb (mem (↑2) 0 e) * Fa 2 (lo (mem (↑2) 0 e / 2) ((↑2 + 1) % 3)) (lo (mem (↑2) 0 e / 2) ((↑2 + 2) % 3)) (hh (mem (↑2) 0 e / 2)) u 0 = 0
        simp [Fa,pk,o s0,Av]
    rw [this]; by_cases z : RR k e=0
    --> z : RR (↑k) e = 0
    --> ⊢ 1 / RR (↑k) e * (ES (↑k) e fun t => bb t * Ce u (t / 2)) ^ 2 = (2 * (-(1 / RR (↑k) e) * ES (↑k) e fun t => bb t * Ce u (t / 2)) * 0 - 2 * (-(1 / RR (↑k) e) * ES (↑k) e fun t => bb t * Ce u (t / 2)) * ES (↑k) e fun t => bb t * Ce u (t / 2)) - (-(1 / RR (↑k) e) * ES (↑k) e fun t => bb t * Ce u (t / 2)) ^ 2 * RR (↑k) e
    · simp [z]
    --> z : ¬RR (↑k) e = 0
    --> ⊢ 1 / RR (↑k) e * (ES (↑k) e fun t => bb t * Ce u (t / 2)) ^ 2 = (2 * (-(1 / RR (↑k) e) * ES (↑k) e fun t => bb t * Ce u (t / 2)) * 0 - 2 * (-(1 / RR (↑k) e) * ES (↑k) e fun t => bb t * Ce u (t / 2)) * ES (↑k) e fun t => bb t * Ce u (t / 2)) - (-(1 / RR (↑k) e) * ES (↑k) e fun t => bb t * Ce u (t / 2)) ^ 2 * RR (↑k) e
    field_simp; /-> ⊢ … = (ES (↑k) e fun t => bb t * Ce u (t / 2)) * (2 * (-0 - -…) - …) -/ ring
  --> ⊢ ∑ t ∈ range (NC * 2), (2 * J (ed (↑k) t) * (bb t * f t) - 2 * J (ed (↑k) t) * (bb t * Ce u (t / 2)) - J (ed (↑k) t) ^ 2 * rr (t / 2)) ≤ …
  rw [sblk]; refine sum_le_sum fun c hc => ?_
  --> c : ℕ;  hc : c ∈ range NC
  --> ⊢ ∑ a ∈ range 2, (2 * J (ed (↑k) (c * 2 + a)) * (bb (c * 2 + a) * f (c * 2 + a)) - 2 * J (ed (↑k) (c * 2 + a)) * (bb (c * 2 + a) * Ce u ((c * 2 + a) / 2)) - J (ed (↑k) (c * 2 + a)) ^ 2 * rr ((c * 2 + a) / 2)) ≤ …
  rw [mem_range] at hc
  --> hc : c < NC
  have p := hpos H hc; have q := sub_pos.2 (H.2.2.2.2.1.2 c hc).2.1
  --> p : 0 < hh c;  q : 0 < 1 - ep c
  refine le_trans (le_of_eq ?_) (mul_le_mul_of_nonneg_left (Cflux p (lo c) k T (J (ed k (c*2))/(0.49984*(1-ep c))) (J (ed k (c*2+1))/(0.49984*(1-ep c)))) (by positivity))
  simp [sum_range_succ,f,bb,pl,rr,sg,Ce,show (c*2+1)/2=c by omega]; field_simp; ring
def en (u : Space → ℝ) (x) := 0.49984*Gr u x+Wr x*u x^2
lemma Tf.ec {u} (T : Tf u) : Continuous (en u) := by have := T.c; have := T.gr.c; unfold en; /-> this✝ : Continuous u;  this : Continuous (Gr u)  ⊢ Continuous fun x => 0.49984 * Gr u x + Wr x * u x ^ 2 -/ fun_prop
lemma grid (H : Facts) {u} (T : Tf u) {s} (hs : s<2) (o : s=0 → ∀ x y, u (pt x y 0)=0) : 0≤128^3*Cu (-64) (-64) 0 128 (en u)+∑ k ∈ range NY, (∑ c ∈ range NC, vv s k c*(hh c^3*Ce u c))^2 := by
  refine (matr H hs (Ce u)).trans (add_le_add ?_ le_rfl)
  --> ⊢ QF NC (Ce u) (AA s) ≤ 128 ^ 3 * Cu (-64) (-64) 0 128 (en u)
  rw [←tree H (fun a b c h => h^3*Cu a b c h (en u)) fun a b c h _ => by rw [Csplit 2 two_pos T.ec]; simp only [←mul_sum,Nat.cast_ofNat]; /-> a b c h : ℝ;  x✝ : 0 < h  ⊢ h ^ 3 * ((∑ x ∈ range 2, ∑ x_1 ∈ range 2, ∑ x_2 ∈ range 2, Cu (a + ↑x * (h / 2)) (b + ↑x_1 * (h / 2)) (c + ↑x_2 * (h / 2)) (h / 2) (en u)) / 2 ^ 3) = (h / 2) ^ 3 * ∑ i ∈ range 2, ∑ i_1 ∈ range 2, ∑ i_2 ∈ range 2, Cu (a + ↑i * (h / 2)) (b + ↑i_1 * (h / 2)) (c + ↑i_2 * (h / 2)) (h / 2) (en u) -/ ring]
  --> ⊢ QF NC (Ce u) (AA s) ≤ ∑ c ∈ range NC, hh c ^ 3 * Cu (lo c 0) (lo c 1) (lo c 2) (hh c) (en u)
  rw [QAA H,sum_range (n:=3)]
  --> ⊢ ∑ c ∈ range NC, hh c ^ 3 * (Ce u c ^ 2 * dd c) + ∑ i, ∑ e ∈ range (ne ↑i), kk s (↑i) e * (ES (↑i) e fun t => bb t * Ce u (t / 2)) ^ 2 ≤ …
  refine (add_le_add le_rfl (sum_le_sum fun k _ => flux H T s o k)).trans ?_
  --> ⊢ … + ∑ i, ∑ c ∈ range NC, hh c ^ 3 * (0.49984 * (1 - ep c)) * Ce (fun x => Dk i u x ^ 2) c ≤ …
  rw [sum_comm,←sum_add_distrib]; refine sum_le_sum fun c hc => ?_
  --> c : ℕ;  hc : c ∈ range NC
  --> ⊢ hh c ^ 3 * (Ce u c ^ 2 * dd c) + ∑ x, hh c ^ 3 * (0.49984 * (1 - ep c)) * Ce (fun x_1 => Dk x u x_1 ^ 2) c ≤ …
  rw [mem_range] at hc
  --> hc : c < NC
  have a := mul_le_mul_of_nonneg_left (cell H T hc) (pow_pos (hpos H hc) 3).le
  --> a : hh c ^ 3 * (Ce u c ^ 2 * dd c) ≤ hh c ^ 3 * (Ce (fun x => Wr x * u x ^ 2) c + 0.49984 * ep c * Ce (Gr u) c)
  have := T.c; have := T.gr.c
  --> this✝ : Continuous u;  this : Continuous (Gr u)
  unfold en; rw [Cadd (by fun_prop) (by fun_prop),Cmul,←mul_sum]; simp only [Ce] at a ⊢; rw [←Cgr T]; linarith
end Z
end
noncomputable section
open Finset Numerics MeasureTheory
namespace Z
def i1 (a h x : ℝ) : ℝ := if x∈Set.Ioc a (a+h) then 1 else 0
def i3 (a b c h) (x : Space) := i1 a h (x 0)*(i1 b h (x 1)*i1 c h (x 2))
lemma i3b (a b c h x) : i3 a b c h x=0 ∨ i3 a b c h x=1 := by unfold i3 i1; /-> ⊢ (if x.ofLp 0 ∈ Set.Ioc a (a + h) then 1 else 0) * ((if x.ofLp 1 ∈ Set.Ioc b (b + h) then 1 else 0) * if x.ofLp 2 ∈ Set.Ioc c (c + h) then 1 else 0) = 0 ∨ (if x.ofLp 0 ∈ Set.Ioc a (a + h) then 1 else 0) * ((if x.ofLp 1 ∈ Set.Ioc b (b + h) then 1 else 0) * if x.ofLp 2 ∈ Set.Ioc c (c + h) then 1 else 0) = 1 -/ split_ifs <;> simp
lemma i3I (a b c) {h} (p : 0<h) {F : Space → ℝ} (C : Continuous F) : Integrable (fun x => i3 a b c h x*F x) ∧ ∫ x, i3 a b c h x*F x=h^3*Cu a b c h F := by
  let e : Space ≃ᵐ ℝ × ℝ × ℝ := (MeasurableEquiv.toLp 2 (Fin 3 → ℝ)).symm.trans ((MeasurableEquiv.piFinSuccAbove (fun _ => ℝ) 0).trans ((MeasurableEquiv.refl ℝ).prodCongr MeasurableEquiv.finTwoArrow))
  have m : MeasurePreserving e := (((MeasurePreserving.id volume).prod (volume_preserving_finTwoArrow ℝ)).comp (volume_preserving_piFinSuccAbove (fun _ : Fin 3 => ℝ) 0)).comp (PiLp.volume_preserving_ofLp (Fin 3))
  let S := Set.Ioc a (a+h) ×ˢ Set.Ioc b (b+h) ×ˢ Set.Ioc c (c+h)
  let G (x : ℝ × ℝ × ℝ) := F (pt x.1 x.2.1 x.2.2)
  have M : MeasurableSet S := measurableSet_Ioc.prod (measurableSet_Ioc.prod measurableSet_Ioc)
  have q x : i3 a b c h x*F x=S.indicator G (e x) := by
    rw [show e x=(x 0,x 1,x 2) from rfl]; simp only [Set.indicator,S,G,pte,i3,i1,Set.mem_prod,ite_and]; /-> ⊢ (if x.ofLp 0 ∈ Set.Ioc a (a + h) then 1 else 0) * ((if x.ofLp 1 ∈ Set.Ioc b (b + h) then 1 else 0) * if x.ofLp 2 ∈ Set.Ioc c (c + h) then 1 else 0) * F x = if x.ofLp 0 ∈ Set.Ioc a (a + h) then if x.ofLp 1 ∈ Set.Ioc b (b + h) then if x.ofLp 2 ∈ Set.Ioc c (c + h) then F x else 0 else 0 else 0 -/ split_ifs <;> simp
  have s {a b : ℝ} : Set.Ioc a b⊆Set.Icc a b := Set.Ioc_subset_Icc_self
  have I : IntegrableOn G S := ((by fun_prop : Continuous G).continuousOn.integrableOn_compact (isCompact_Icc.prod (isCompact_Icc.prod isCompact_Icc))).mono_set (Set.prod_mono s (Set.prod_mono s s))
  simp only [q]; refine ⟨m.integrable_comp_of_integrable (I.integrable_indicator M),?_⟩
  --> ⊢ ∫ (x : Space), S.indicator G (e x) = h ^ 3 * Cu a b c h F
  rw [m.integral_comp',integral_indicator M,Measure.volume_eq_prod,setIntegral_prod _ I]
  --> ⊢ ∫ (x : ℝ) in Set.Ioc a (a + h), ∫ (y : ℝ × ℝ) in Set.Ioc b (b + h) ×ˢ Set.Ioc c (c + h), G (x, y) = h ^ 3 * Cu a b c h F
  have J x := setIntegral_prod (μ:=volume) (ν:=volume) (s:=Set.Ioc b (b+h)) (t:=Set.Ioc c (c+h)) (fun y => G (x,y)) ((Continuous.continuousOn (by fun_prop) |>.integrableOn_compact (isCompact_Icc.prod isCompact_Icc)).mono_set (Set.prod_mono s s))
  --> J : ∀ (x : ℝ), ∫ (z : ℝ × ℝ) in Set.Ioc b (b + h) ×ˢ Set.Ioc c (c + h), G (x, z) ∂volume.prod volume = ∫ (x_1 : ℝ) in Set.Ioc b (b + h), ∫ (y : ℝ) in Set.Ioc c (c + h), G (x, x_1, y)
  simp only [Measure.volume_eq_prod,J]
  --> ⊢ ∫ (x : ℝ) in Set.Ioc a (a + h), ∫ (x_1 : ℝ) in Set.Ioc b (b + h), ∫ (y : ℝ) in Set.Ioc c (c + h), G (x, x_1, y) = h ^ 3 * Cu a b c h F
  simp only [Cu,Av,G,intervalIntegral.integral_of_le (le_add_of_nonneg_right p.le),integral_div]; /-> ⊢ ∫ (x : ℝ) in Set.Ioc a (a + h), ∫ (x_1 : ℝ) in Set.Ioc b (b + h), ∫ (y : ℝ) in Set.Ioc c (c + h), F (pt x x_1 y) = h ^ 3 * ((∫ (a : ℝ) in Set.Ioc a (a + h), ∫ (a_1 : ℝ) in Set.Ioc b (b + h), ∫ (t : ℝ) in Set.Ioc c (c + h), F (pt a a_1 t) ∂volume ∂volume ∂volume) / h / h / h) -/ field_simp
def st (v : ℕ → ℝ) (x) := ∑ c ∈ range NC, v c*i3 (lo c 0) (lo c 1) (lo c 2) (hh c) x
lemma stI (H : Facts) (v) {F : Space → ℝ} (C : Continuous F) : Integrable (fun x => st v x*F x) ∧ ∫ x, st v x*F x=∑ c ∈ range NC, v c*(hh c^3*Ce F c) := by
  have I c (h : c∈range NC) := i3I (lo c 0) (lo c 1) (lo c 2) (hpos H (mem_range.1 h)) C
  --> I : ∀ c ∈ range NC, Integrable (fun x => i3 (lo c 0) (lo c 1) (lo c 2) (hh c) x * F x) volume ∧ ∫ (x : Space), i3 (lo c 0) (lo c 1) (lo c 2) (hh c) x * F x = hh c ^ 3 * Cu (lo c 0) (lo c 1) (lo c 2) (hh c) F
  have J c h := (I c h).1.const_mul (v c)
  --> J : ∀ c ∈ range NC, Integrable (fun x => v c * (i3 (lo c 0) (lo c 1) (lo c 2) (hh c) x * F x)) volume
  simp only [st,sum_mul,mul_assoc]; refine ⟨integrable_finset_sum _ J,?_⟩
  --> ⊢ ∫ (x : Space), ∑ x_1 ∈ range NC, v x_1 * (i3 (lo x_1 0) (lo x_1 1) (lo x_1 2) (hh x_1) x * F x) = …
  rw [integral_finset_sum _ J]; /-> ⊢ ∑ i ∈ range NC, ∫ (a : Space), v i * (i3 (lo i 0) (lo i 1) (lo i 2) (hh i) a * F a) = … -/ exact sum_congr rfl fun c h => by rw [integral_const_mul,(I c h).2,Ce]
lemma st2 (H : Facts) (v x) : st v x^2 ≤ i3 (-64) (-64) 0 128 x*st (v ·^2) x := by
  rw [←tree H (fun a b c h => i3 a b c h x)]
  --> ⊢ st v x ^ 2 ≤ (∑ c ∈ range NC, i3 (lo c 0) (lo c 1) (lo c 2) (hh c) x) * st (fun x => v x ^ 2) x
  · refine (sum_sq_le_sum_mul_sum_of_sq_le_mul _ ?_ ?_ ?_) <;> intro c _ <;> rcases i3b (lo c 0) (lo c 1) (lo c 2) (hh c) x with e|e <;> simp [e,sq_nonneg]
  --> ⊢ ∀ (a b c h : ℝ), 0 < h → i3 a b c h x = ∑ i ∈ range 2, ∑ j ∈ range 2, ∑ k ∈ range 2, i3 (a + ↑i * (h / 2)) (b + ↑j * (h / 2)) (c + ↑k * (h / 2)) (h / 2) x
  intro a b c h p
  --> a b c h : ℝ;  p : 0 < h
  have e a x : ∑ i ∈ range 2, i1 (a+i*(h/2)) (h/2) x=i1 a h x := by simp only [sum_range_succ,sum_range_zero,i1,Set.mem_Ioc]; push_cast; /-> ⊢ ((0 + if a + 0 * (h / 2) < x ∧ x ≤ a + 0 * (h / 2) + h / 2 then 1 else 0) + if a + 1 * (h / 2) < x ∧ x ≤ a + 1 * (h / 2) + h / 2 then 1 else 0) = if a < x ∧ x ≤ a + h then 1 else 0 -/ grind
  simp only [i3,←mul_sum,←sum_mul,e]
def rf : Space ≃ₗᵢ[ℝ] Space := LinearIsometryEquiv.piLpCongrRight 2 fun i => if i=2 then .neg ℝ else .refl ℝ ℝ
lemma rfE (x) : rf x=pt (x 0) (x 1) (-x 2) := by ext i; /-> i : Fin 3  ⊢ (rf x).ofLp i = (pt (x.ofLp 0) (x.ofLp 1) (-x.ofLp 2)).ofLp i -/ fin_cases i <;> simp [rf,pt]
@[simp] lemma rf2 (x) : rf (rf x)=x := by ext i; fin_cases i <;> simp [rfE,pt]
lemma rfI (F : Space → ℝ) : ∫ x, F (rf x)=∫ x, F x := rf.measurePreserving.integral_comp rf.toHomeomorph.measurableEmbedding F
lemma rfJ {F G : Space → ℝ} (h : Integrable fun x => F x*G (rf x)) : Integrable (fun x => F (rf x)*G x) ∧ ∫ x, F (rf x)*G x=∫ x, F x*G (rf x) :=
  ⟨by simpa [Function.comp_def] using rf.measurePreserving.integrable_comp_of_integrable h,by rw [←rfI]; /-> ⊢ ∫ (x : Space), F (rf (rf x)) * G (rf x) = ∫ (x : Space), F x * G (rf x) -/ simp⟩
lemma frr (x) : fr (rf x)=fr x := by simp [fr]
lemma Wrr (x) : Wr (rf x)=Wr x := by
  have n y : ‖rf x-y‖=‖x-rf y‖ := by rw [←rf.norm_map,map_sub,rf2]
  have a a : rf (nu a)=nu a := by simp [rfE,nu,pt]
  have b i : rf (sr (i,0))=sr (i,1) := by simp [rfE,sr,sg,pt]
  have k y : Ke (rf x) y=Ke x (rf y) := by simp only [Ke,tq,frr,n]
  have : Ur (rf x)=Ur x := by simp [Ur,SS,sum_product,sum_range_succ,k,←b,add_comm]
  simp only [Wr,W0,this,frr,n,a]
def par (u : Space → ℝ) (s) (x) := u x+sg s*u (rf x)
lemma Tf.r {u : Space → ℝ} (T : Tf u) : Tf fun x => u (rf x) := ⟨T.s.comp rf.contDiff,T.k.comp_homeomorph rf.toHomeomorph⟩
lemma Tf.p {u} (T : Tf u) (s) : Tf (par u s) := T.add (T.r.cm _)
lemma enp {u} (T : Tf u) (x) : en (par u 0) x+en (par u 1) x=2*(en u x+en u (rf x)) := by
  have d s e : fderiv ℝ (par u s) x e=fderiv ℝ u x e+sg s*fderiv ℝ u (rf x) (rf e) := (line (T.p s).d x e).unique (by simpa only [par,map_add,map_smul] using (line T.d x e).fun_add ((line T.d (rf x) (rf e)).const_mul (sg s)))
  have e : rf (ek 0)=ek 0 ∧ rf (ek 1)=ek 1 ∧ rf (ek 2)= -ek 2 := by refine ⟨?_,?_,?_⟩ <;> ext i <;> fin_cases i <;> simp [rfE,pt]
  simp only [en,Gr,Fin.sum_univ_three,d,e,Wrr,map_neg]; simp [par,sg]; ring
lemma boxes (x) : let i := i3 (-64) (-64) 0 128; (i x=1 ∧ i (rf x)=0) ∨ (i x=0 ∧ i (rf x)=1) ∨ (i x=0 ∧ i (rf x)=0 ∧ (x 2≠0 → 64≤‖x‖)) := by
  have a k := abs_le.1 (show |x k|≤‖x‖ from PiLp.norm_apply_le x k)
  --> a : ∀ (k : Fin 3), -‖x‖ ≤ x.ofLp k ∧ x.ofLp k ≤ ‖x‖
  have := a 0; have := a 1; have := a 2; clear a
  --> this✝¹ : -‖x‖ ≤ x.ofLp 0 ∧ x.ofLp 0 ≤ ‖x‖;  this✝ : -‖x‖ ≤ x.ofLp 1 ∧ x.ofLp 1 ≤ ‖x‖
  --> this : -‖x‖ ≤ x.ofLp 2 ∧ x.ofLp 2 ≤ ‖x‖
  have e : rf x 0=x 0 ∧ rf x 1=x 1 ∧ rf x 2= -x 2 := by simp [rfE,pt]
  simp only [i3,i1,e,Set.mem_Ioc,ite_zero_mul_ite_zero,mul_one]; clear e
  generalize ‖x‖=n at *; /-> n : ℝ;  this✝¹ : -n ≤ x.ofLp 0 ∧ x.ofLp 0 ≤ n;  this✝ : -n ≤ x.ofLp 1 ∧ x.ofLp 1 ≤ n;  this : -n ≤ x.ofLp 2 ∧ x.ofLp 2 ≤ n  ⊢ (long) -/ grind (splits:=40)
lemma half (H : Facts) {u} (T : Tf u) : 128^3*(Cu (-64) (-64) 0 128 (en (par u 0))+Cu (-64) (-64) 0 128 (en (par u 1)))≤2*∫ x, en u x := by
  have c : Continuous fun x => en u (rf x) := T.ec.comp rf.continuous
  rw [←Cadd (T.p 0).ec (T.p 1).ec]; simp only [enp T,Cmul]; rw [Cadd T.ec c]
  --> ⊢ 128 ^ 3 * (2 * (Cu (-64) (-64) 0 128 (en u) + Cu (-64) (-64) 0 128 fun x => en u (rf x))) ≤ 2 * ∫ (x : Space), en u x
  have a := i3I (-64) (-64) 0 (h:=128) (by norm_num) T.ec
  --> a : Integrable (fun x => i3 (-64) (-64) 0 128 x * en u x) volume ∧ ∫ (x : Space), i3 (-64) (-64) 0 128 x * en u x = 128 ^ 3 * Cu (-64) (-64) 0 128 (en u)
  have b := i3I (-64) (-64) 0 (h:=128) (by norm_num) c
  --> b : Integrable (fun x => i3 (-64) (-64) 0 128 x * en u (rf x)) volume ∧ ∫ (x : Space), i3 (-64) (-64) 0 128 x * en u (rf x) = 128 ^ 3 * Cu (-64) (-64) 0 128 fun x => en u (rf x)
  have d := rfJ (G:=en u) b.1
  --> d : Integrable (fun x => i3 (-64) (-64) 0 128 (rf x) * en u x) volume ∧ ∫ (x : Space), i3 (-64) (-64) 0 128 (rf x) * en u x = ∫ (x : Space), i3 (-64) (-64) 0 128 x * en u (rf x)
  have ae : ∀ᵐ x : Space, x 2≠0 := (PiLp.volume_preserving_ofLp (Fin 3)).quasiMeasurePreserving.ae (Measure.ae_eval_ne (fun _ => volume) 2 0)
  have := integral_mono_ae (g:=en u) (a.1.add d.1) ((T.gr.i.const_mul _).add (T.sq.im Wrc)) (ae.mono fun x hx => by
    --> x : Space;  hx : x.ofLp 2 ≠ 0
    --> ⊢ ((fun x => i3 (-64) (-64) 0 128 x * en u x) + fun x => i3 (-64) (-64) 0 128 (rf x) * en u x) x ≤ en u x
    rcases boxes x with ⟨a,b⟩|⟨a,b⟩|⟨a,b,c⟩ <;> simp [a,b]
    --> a : i3 (-64) (-64) 0 128 x = 0;  b : i3 (-64) (-64) 0 128 (rf x) = 0;  c : x.ofLp 2 ≠ 0 → 64 ≤ ‖x‖
    --> ⊢ 0 ≤ en u x
    have := Wfar H x (c hx); unfold en Gr; /-> this : 0 ≤ Wr x  ⊢ 0 ≤ 0.49984 * ∑ k, (fderiv ℝ u x) (ek k) ^ 2 + Wr x * u x ^ 2 -/ positivity)
  --> this : ∫ (x : Space), ((fun x => i3 (-64) (-64) 0 128 x * en u x) + fun x => i3 (-64) (-64) 0 128 (rf x) * en u x) x ≤ ∫ (x : Space), en u x
  rw [integral_add' a.1 d.1,d.2,a.2,b.2] at this; /-> this : (128 ^ 3 * Cu (-64) (-64) 0 128 (en u) + 128 ^ 3 * Cu (-64) (-64) 0 128 fun x => en u (rf x)) ≤ ∫ (x : Space), en u x -/ linarith
def gg (k : ℕ × ℕ) (x) := (st (vv k.1 k.2) x+sg k.1*st (vv k.1 k.2) (rf x))/√2
lemma oneb (H : Facts) {u} (T : Tf u) : 0≤(∫ x, en u x)+∑ k ∈ range 2 ×ˢ range NY, (∫ x, gg k x*u x)^2 := by
  have e s k : (∫ x, gg (s,k) x*u x)^2=(∑ c ∈ range NC, vv s k c*(hh c^3*Ce (par u s) c))^2/2 := by
    have a := (stI H (vv s k) T.c).1; have b := (stI H (vv s k) (T.r.cm (sg s)).c).1
    --> a : Integrable (fun x => st (vv s k) x * u x) volume
    --> b : Integrable (fun x => st (vv s k) x * (sg s * u (rf x))) volume
    have c := rfJ (G:=fun x => sg s*u x) b
    --> c : Integrable (fun x => st (vv s k) (rf x) * (sg s * u x)) volume ∧ ∫ (x : Space), st (vv s k) (rf x) * (sg s * u x) = ∫ (x : Space), st (vv s k) x * (sg s * u (rf x))
    have q x : gg (s,k) x*u x=(st (vv s k) x*u x+st (vv s k) (rf x)*(sg s*u x))/√2 := by simp only [gg]; /-> ⊢ (st (vv s k) x + sg s * st (vv s k) (rf x)) / √2 * u x = … -/ ring
    rw [←(stI H _ (T.p s).c).2]; simp only [q,par,mul_add,integral_div]
    --> ⊢ ((∫ (a : Space), st (vv s k) a * u a + st (vv s k) (rf a) * (sg s * u a)) / √2) ^ 2 = (∫ (x : Space), st (vv s k) x * u x + st (vv s k) x * (sg s * u (rf x))) ^ 2 / 2
    rw [integral_add a b,integral_add a c.1,c.2,div_pow,Real.sq_sqrt zero_le_two]
  simp only [sum_product,e,sum_range_succ,sum_range_zero,←sum_div]
  --> ⊢ 0 ≤ (∫ (x : Space), en u x) + (0 + ∑ x ∈ range NY, (∑ x_1 ∈ range NC, vv 0 x x_1 * (hh x_1 ^ 3 * Ce (par u 0) x_1)) ^ 2 + ∑ x ∈ range NY, (∑ x_1 ∈ range NC, vv 1 x x_1 * (hh x_1 ^ 3 * Ce (par u 1) x_1)) ^ 2) / 2
  linarith [half H T,grid H (T.p 0) (s:=0) (by omega) (by simp [par,rfE,pt,sg]),grid H (T.p 1) (s:=1) (by omega) (by simp)]
lemma fmb (H : Facts) {c} (h : c<NC) : Ce fr c≤fm c := by
  have p := hpos H h
  --> p : 0 < hh c
  refine Real.le_sqrt_of_sq_le ?_
  --> ⊢ Ce fr c ^ 2 ≤ n2 (lo c 0 + hh c / 2) (lo c 1 + hh c / 2) (lo c 2 + hh c / 2) + hh c ^ 2 / 4 + 64e-4
  have a : Ce fr c^2≤Ce (fr ·^2) c := (Ajen p (by fun_prop)).trans (Amono p fun _ _ _ => (Ajen p (by fun_prop)).trans (Amono p fun _ _ _ => Ajen p (by fun_prop)))
  refine a.trans_eq ((Cquad p (n2 (lo c 0+hh c/2) (lo c 1+hh c/2) (lo c 2+hh c/2)+0.0064) (2*lo c 0+hh c) (2*lo c 1+hh c) (2*lo c 2+hh c) 1 1 1 0 0 0 fun x y z => ?_).trans (by ring))
  --> x y z : ℝ
  --> ⊢ fr (pt (x + (lo c 0 + hh c / 2)) (y + (lo c 1 + hh c / 2)) (z + (lo c 2 + hh c / 2))) ^ 2 = … + 64e-4 + (2 * lo c 0 + hh c) * x + (2 * lo c 1 + hh c) * y + (2 * lo c 2 + hh c) * z + 1 * x ^ 2 + 1 * y ^ 2 + 1 * z ^ 2 + 0 * x * y + 0 * x * z + 0 * y * z
  simp only [fr2,←n2E,n2]; ring
lemma ggb (H : Facts) (k) : MemLp (fun x => gg k x*√(fr x)) 2 ∧ ∫ x, (gg k x*√(fr x))^2≤∑ c ∈ range NC, vv k.1 k.2 c^2*(hh c^3*fm c) := by
  have a := stI H (vv k.1 k.2 ·^2) frc
  --> a : Integrable (fun x => st (fun x => vv k.1 k.2 x ^ 2) x * fr x) volume ∧ ∫ (x : Space), st (fun x => vv k.1 k.2 x ^ 2) x * fr x = ∑ c ∈ range NC, vv k.1 k.2 c ^ 2 * (hh c ^ 3 * Ce fr c)
  have b := rfJ (F:=st (vv k.1 k.2 ·^2)) (G:=fr) (by simpa only [frr] using a.1)
  --> b : Integrable (fun x => st (fun x => vv k.1 k.2 x ^ 2) (rf x) * fr x) volume ∧ ∫ (x : Space), st (fun x => vv k.1 k.2 x ^ 2) (rf x) * fr x = ∫ (x : Space), st (fun x => vv k.1 k.2 x ^ 2) x * fr (rf x)
  have I := (a.1.add b.1).div_const 2
  --> I : Integrable (fun x => ((fun x => st (fun x => vv k.1 k.2 x ^ 2) x * fr x) + fun x => st (fun x => vv k.1 k.2 x ^ 2) (rf x) * fr x) x / 2) volume
  have l x : (gg k x*√(fr x))^2≤(st (vv k.1 k.2 ·^2) x*fr x+st (vv k.1 k.2 ·^2) (rf x)*fr x)/2 := by
    rw [mul_pow,Real.sq_sqrt (frp x).le,gg,div_pow,Real.sq_sqrt zero_le_two,←add_mul,div_mul_eq_mul_div]
    --> ⊢ (st (vv k.1 k.2) x + sg k.1 * st (vv k.1 k.2) (rf x)) ^ 2 * fr x / 2 ≤ (st (fun x => vv k.1 k.2 x ^ 2) x + …) * fr x / 2
    have := frp x; gcongr
    --> this : 0 < fr x  ⊢ … ≤ st (fun x => vv k.1 k.2 x ^ 2) x + …
    have n y : 0 ≤ st (vv k.1 k.2 ·^2) y := by unfold st i3 i1; /-> ⊢ 0 ≤ ∑ c ∈ range NC, (fun x => vv k.1 k.2 x ^ 2) c * ((if y.ofLp 0 ∈ Set.Ioc (lo c 0) (lo c 0 + hh c) then 1 else 0) * ((if y.ofLp 1 ∈ Set.Ioc (lo c 1) (lo c 1 + hh c) then 1 else 0) * if y.ofLp 2 ∈ Set.Ioc (lo c 2) (lo c 2 + hh c) then 1 else 0)) -/ positivity
    have s : sg k.1^2=1 := by unfold sg; /-> ⊢ (if k.1 = 0 then -1 else 1) ^ 2 = 1 -/ split_ifs <;> simp
    have u := st2 H (vv k.1 k.2) x; have v := st2 H (vv k.1 k.2) (rf x)
    --> u : st (vv k.1 k.2) x ^ 2 ≤ i3 (-64) (-64) 0 128 x * st (fun x => vv k.1 k.2 x ^ 2) x
    --> v : st (vv k.1 k.2) (rf x) ^ 2 ≤ i3 (-64) (-64) 0 128 (rf x) * st (fun x => vv k.1 k.2 x ^ 2) (rf x)
    rcases boxes x with ⟨a,b⟩|⟨a,b⟩|⟨a,b,-⟩ <;> simp [a,b] at u v <;> simp [u,v,mul_pow,s] <;> linarith [n x,n (rf x)]
  have m v : Measurable (st v) := by
    have m a h : Measurable (i1 a h) := Measurable.ite measurableSet_Ioc measurable_const measurable_const
    unfold st i3; /-> ⊢ Measurable fun x => ∑ c ∈ range NC, v c * (i1 (lo c 0) (hh c) (x.ofLp 0) * (i1 (lo c 1) (hh c) (x.ofLp 1) * i1 (lo c 2) (hh c) (x.ofLp 2))) -/ fun_prop
  have M : Measurable fun x => gg k x*√(fr x) := by have := rf.continuous.measurable; have := frc.measurable; unfold gg; /-> this✝ : Measurable ⇑rf;  this : Measurable fr  ⊢ Measurable fun x => (st (vv k.1 k.2) x + sg k.1 * st (vv k.1 k.2) (rf x)) / √2 * √(fr x) -/ fun_prop
  have J := I.mono' (M.pow_const 2).aestronglyMeasurable (.of_forall fun x => by rw [Real.norm_of_nonneg (sq_nonneg _)]; /-> x : Space  ⊢ (gg k x * √(fr x)) ^ 2 ≤ ((fun x => st (fun x => vv k.1 k.2 x ^ 2) x * fr x) + fun x => st (fun x => vv k.1 k.2 x ^ 2) (rf x) * fr x) x / 2 -/ exact l x)
  --> J : Integrable (fun x => (gg k x * √(fr x)) ^ 2) volume
  refine ⟨(memLp_two_iff_integrable_sq M.aestronglyMeasurable).2 J,(integral_mono J I l).trans ?_⟩
  --> ⊢ ∫ (x : Space), ((fun x => st (fun x => vv k.1 k.2 x ^ 2) x * fr x) + fun x => st (fun x => vv k.1 k.2 x ^ 2) (rf x) * fr x) x / 2 ≤ …
  rw [integral_div,integral_add' a.1 b.1,b.2]; simp only [frr]; rw [add_self_div_two,a.2]
  --> ⊢ ∑ c ∈ range NC, vv k.1 k.2 c ^ 2 * (hh c ^ 3 * Ce fr c) ≤ ∑ c ∈ range NC, vv k.1 k.2 c ^ 2 * (hh c ^ 3 * fm c)
  refine sum_le_sum fun c h => ?_
  --> c : ℕ;  h : c ∈ range NC
  --> ⊢ vv k.1 k.2 c ^ 2 * (hh c ^ 3 * Ce fr c) ≤ vv k.1 k.2 c ^ 2 * (hh c ^ 3 * fm c)
  have := hpos H (mem_range.1 h); gcongr; /-> this : 0 < hh c  ⊢ Ce fr c ≤ fm c -/ exact fmb H (mem_range.1 h)
lemma final (H : Facts) : GE 16 8-II≤GE 17 9 := by
  let N := pt 0.45 (-0.647) 0
  have fs : ContDiff ℝ (⊤:ℕ∞) fun x => fr (x-N) := frs.comp (by fun_prop)
  refine upper (range 2 ×ˢ range NY) (fun k x => gg k (x-N)) (fun x => fr (x-N)) (fun x => Ur (x-N)-mu) II CC fs (fun _ => frp _) (by fun_prop) (fun x h => by simpa only [sub_sub_sub_cancel_right] using pair H (x ·-N) (by simpa using h)) (fun u T => ?_) (fun k => (ggb H k).1.comp_measurePreserving (measurePreserving_sub_right _ N)) ?_
  --> u : Space → ℝ;  T : Tf u
  --> ⊢ 0 ≤ (∫ (x : Space), 0.49984 * Gr u x + (II - Gr (fun x => fr (x - N)) x / (8 * fr (x - N) ^ 2) + (Ur (x - N) - mu) / fr (x - N) - Vc x) * u x ^ 2) + ∑ k ∈ range 2 ×ˢ range NY, (∫ (x : Space), gg k (x - N) * u x) ^ 2
  · have U : Tf fun x => u (x+N) := ⟨T.s.comp (by fun_prop),T.k.comp_homeomorph (Homeomorph.addRight N)⟩
    refine (oneb H U).trans_eq (congrArg₂ _ ?_ (sum_congr rfl fun k _ => ?_))
    swap
    --> k : ℕ × ℕ;  x✝ : k ∈ range 2 ×ˢ range NY
    --> ⊢ (∫ (x : Space), gg k x * u (x + N)) ^ 2 = (∫ (x : Space), gg k (x - N) * u x) ^ 2
    · symm; rw [←integral_add_right_eq_self _ N]; /-> ⊢ (∫ (x : Space), gg k (x + N - N) * u (x + N) ∂volume) ^ 2 = (∫ (x : Space), gg k x * u (x + N)) ^ 2 -/ simp
    --> ⊢ ∫ (x : Space), en (fun x => u (x + N)) x = ∫ (x : Space), …
    symm; rw [←integral_add_right_eq_self _ N]; congr 1; ext x
    --> x : Space
    --> ⊢ 0.49984 * Gr u (x + N) + (II - Gr (fun x => fr (x - N)) (x + N) / (8 * fr (x + N - N) ^ 2) + (Ur (x + N - N) - mu) / fr (x + N - N) - Vc (x + N)) * u (x + N) ^ 2 = en (fun x => u (x + N)) x
    have a : Gr (fun x => u (x+N)) x=Gr u (x+N) := by simp only [Gr,fderiv_comp_add_right]
    have p := frp x
    --> p : 0 < fr x
    have d k : fderiv ℝ (fun x => fr (x-N)) (x+N) (ek k)=x k/fr x := by
      rw [(line (fs.differentiable (by simp)) (x+N) (ek k)).unique ((((((hasDerivAt_id' (0:ℝ)).smul_const (ek k)).const_add (x+N)).sub_const N).norm_sq.add_const 0.0064).sqrt (by positivity))]
      --> ⊢ 2 * inner ℝ (x + N + 0 • ek k - N) (1 • ek k) / (2 * √(‖x + N + 0 • ek k - N‖ ^ 2 + 64e-4)) = x.ofLp k / fr x
      simp [EuclideanSpace.inner_single_right,fr]; /-> ⊢ 2 * x.ofLp k / (2 * √(‖x‖ ^ 2 + 64e-4)) = x.ofLp k / √(‖x‖ ^ 2 + 64e-4) -/ ring
    have b : Gr (fun x => fr (x-N)) (x+N)=(fr x^2-0.0064)/fr x^2 := by simp only [Gr,d,div_pow,←sum_div]; /-> ⊢ (∑ i, x.ofLp i ^ 2) / fr x ^ 2 = (fr x ^ 2 - 64e-4) / fr x ^ 2 -/ simp [fr2,EuclideanSpace.norm_sq_eq]
    have c : Vc (x+N)=∑ a ∈ range 5, nZ a*cap ‖x-nu a‖ := by
      have e a b : x+N-!₂[a,b,0]=x-pt (a-0.45) (b- -0.647) (0-0) := by rw [pts]; simp only [N,pt]; /-> ⊢ x + !₂[0.45, -0.647, 0] - !₂[a, b, 0] = x - (!₂[a, b, 0] - !₂[0.45, -0.647, 0]) -/ abel
      rw [Vc,Fin.sum_univ_fun_getElem nuclei fun n => n.1*cap ‖x+N-n.2‖]
      --> ⊢ (List.map (fun n => n.1 * cap ‖x + N - n.2‖) nuclei).sum = ∑ a ∈ range 5, nZ a * cap ‖x - nu a‖
      simp only [nuclei,List.map,e]; norm_num [sum_range_succ,nu,nZ,nX,nY]; ring
    simp only [en,Wr,W0,a,b,c,add_sub_cancel_right]; field_simp; /-> ⊢ 0.49984 * Gr u (x + N) * fr x ^ 4 * 8 + (II * fr x ^ 4 * 8 - (fr x ^ 2 - 64e-4) + fr x ^ 3 * 8 * (Ur x - mu) - fr x ^ 4 * 8 * ∑ x_1 ∈ range 5, nZ x_1 * cap ‖x - nu x_1‖) * u (x + N) ^ 2 = 0.49984 * Gr u (x + N) * fr x ^ 4 * 8 + u (x + N) ^ 2 * (II * fr x ^ 4 * 8 + (fr x ^ 2 * (fr x * 8 * (Ur x - mu) - 1) + 64e-4) - fr x ^ 4 * 8 * ∑ x_1 ∈ range 5, nZ x_1 * cap ‖x - nu x_1‖) -/ ring
  --> ⊢ 2 * ∑ k ∈ range 2 ×ˢ range NY, ∫ (x : Space), (gg k (x - N) * √(fr (x - N))) ^ 2 ≤ CC
  · have a := H.2.2.2.2.2.1
    --> a : 0 ≤ 17 * mu - (∑ i ∈ range NQ, ∑ b ∈ range 2, sc i * UU (sy i 0) (sy i 1) (sg b * sy i 2)) / 2 - 17 * pp 1 / 2 - 2 * ∑ s ∈ range 2, ∑ k ∈ range NY, ∑ c ∈ range NC, vv s k c ^ 2 * (hh c ^ 3 * fm c)
    have b := sum_le_sum fun k (_ : k∈range 2 ×ˢ range NY) => (integral_sub_right_eq_self _ N).trans_le (ggb H k).2
    --> b : ∑ i ∈ range 2 ×ˢ range NY, ∫ (x : Space), (gg i (x - N) * √(fr (x - N))) ^ 2 ∂volume ≤ ∑ i ∈ range 2 ×ˢ range NY, ∑ c ∈ range NC, vv i.1 i.2 c ^ 2 * (hh c ^ 3 * fm c)
    simp only [UUE,CC,SS,sum_product,sr] at a b ⊢; linarith
end Z
end
theorem main : Facts → Claim (0) ∧ ¬Claim (2.34280001) := by
  intro H
  --> H : Facts
  have a := Z.final H; have b := Z.lower
  --> a : Z.GE 16 8 - Numerics.II ≤ Z.GE 17 9;  b : Z.GE 17 9 ≤ Z.GE 16 8
  unfold Z.GE at a b; unfold Numerics.II at a; unfold Claim quantity
  --> a : (molecule 16 8 nuclei).groundEnergy - 2.3428 ≤ (molecule 17 9 nuclei).groundEnergy
  --> b : (molecule 17 9 nuclei).groundEnergy ≤ (molecule 16 8 nuclei).groundEnergy
  --> ⊢ 0 ≤ (molecule 16 8 nuclei).groundEnergy - (molecule 17 9 nuclei).groundEnergy ∧ ¬2.34280001 ≤ (molecule 16 8 nuclei).groundEnergy - (molecule 17 9 nuclei).groundEnergy
  constructor <;> linarith
```
